# Energy of the molecule C₂H₅NO (SMILES CC=NO): bounds proved in Lean

## Problem

I want rigorous lower and upper bounds on the ground-state energy of the molecule C₂H₅NO (SMILES CC=NO), in hartree. It has 32 electrons, whose total spin is free. The Hamiltonian is the nonrelativistic Coulomb one, with fixed point nuclei, and the energy includes their repulsion. The Lean file below gives their positions in bohr.

## Result

The exact value is between -472.6301 and -207.6392. The bounds differ by 56% of the size of the lower one.

## The claim in Lean 4

```lean
import Mathlib

open MeasureTheory

abbrev Space := EuclideanSpace ℝ (Fin 3)

/-- `N` quantum particles: their masses, their potential energy, and a condition on their wave function. -/
structure Particles (N : ℕ) where
  mass : Fin N → ℝ
  potential : (Fin N → Space) → ℝ
  Allowed : ((Fin N → Space) → ℝ) → Prop

def Particles.IsState {N : ℕ} (S : Particles N) (ψ : (Fin N → Space) → ℝ) : Prop :=
  ContDiff ℝ (⊤ : ℕ∞) ψ ∧ HasCompactSupport ψ ∧ S.Allowed ψ ∧ ∫ x, ψ x ^ 2 = 1

noncomputable def kinetic {N : ℕ} (mass : Fin N → ℝ) (ψ : (Fin N → Space) → ℝ)
    (x : Fin N → Space) : ℝ :=
  ∑ i, ∑ k, fderiv ℝ ψ x (Pi.single i (EuclideanSpace.single k 1)) ^ 2 / (2 * mass i)

noncomputable def Particles.energy {N : ℕ} (S : Particles N) (ψ : (Fin N → Space) → ℝ) : ℝ :=
  ∫ x, (kinetic S.mass ψ x + S.potential x * ψ x ^ 2)

noncomputable def Particles.groundEnergy {N : ℕ} (S : Particles N) : ℝ :=
  sInf (S.energy '' {ψ | S.IsState ψ})

/-- The Pauli principle for electrons, of which the first `up` have spin up and the rest spin down. -/
def Pauli {N : ℕ} (up : ℕ) (ψ : (Fin N → Space) → ℝ) : Prop :=
  ∀ i j : Fin N, i ≠ j → (i.val < up ↔ j.val < up) → ∀ x, ψ (x ∘ Equiv.swap i j) = -ψ x

/-- The Coulomb energy of electrons at `x`, among nuclei given as (charge, position). -/
noncomputable def coulomb {N : ℕ} (nuclei : List (ℝ × Space)) (x : Fin N → Space) : ℝ :=
  ∑ i, ((∑ j ∈ Finset.Iio i, 1 / ‖x i - x j‖) - (nuclei.map fun n => n.1 / ‖x i - n.2‖).sum)

/-- The Coulomb repulsion of the nuclei, with each pair counted once. -/
noncomputable def nuclearRepulsion : List (ℝ × Space) → ℝ
  | [] => 0
  | n :: rest => (rest.map fun m => n.1 * m.1 / ‖n.2 - m.2‖).sum + nuclearRepulsion rest

/-- `N` electrons, `up` of them with spin up, among fixed nuclei. -/
noncomputable def molecule (N up : ℕ) (nuclei : List (ℝ × Space)) : Particles N where
  mass _ := 1
  potential x := coulomb nuclei x + nuclearRepulsion nuclei
  Allowed := Pauli up

/-- The same particles, with a further condition on their wave function. -/
def Particles.restrict {N : ℕ} (S : Particles N) (P : ((Fin N → Space) → ℝ) → Prop) : Particles N :=
  { S with Allowed := fun ψ => S.Allowed ψ ∧ P ψ }

/-- The same particles, with `V` added to their potential energy. -/
def Particles.perturb {N : ℕ} (S : Particles N) (V : (Fin N → Space) → ℝ) : Particles N :=
  { S with potential := fun x => S.potential x + V x }

/-- The energy levels, by the min-max principle. They are counted from 0, with multiplicity. -/
noncomputable def Particles.level {N : ℕ} (S : Particles N) (k : ℕ) : ℝ :=
  sInf {E | ∃ ψ : Fin (k + 1) → (Fin N → Space) → ℝ, ∀ c : Fin (k + 1) → ℝ, ∑ a, c a ^ 2 = 1 →
    S.IsState (∑ a, c a • ψ a) ∧ S.energy (∑ a, c a • ψ a) ≤ E}

noncomputable def mean {N : ℕ} (f ψ : (Fin N → Space) → ℝ) : ℝ :=
  ∫ x, f x * ψ x ^ 2

/-- The value of `A` in the ground state, or its least value if there are several: the lower limit of
`A ψ` as the energy of `ψ` tends to the lowest. -/
noncomputable def Particles.groundValue {N : ℕ} (S : Particles N) (A : ((Fin N → Space) → ℝ) → ℝ) : ℝ :=
  sSup {a | ∃ ε > 0, ∀ ψ, S.IsState ψ → S.energy ψ ≤ S.groundEnergy + ε → a ≤ A ψ}

noncomputable def nuclei : List (ℝ × Space) :=
  [(6, !₂[0, 0.933, 2.778]), (6, !₂[0, -1.264, 1.018]), (7, !₂[0, -1.255, -1.363]),
   (8, !₂[0, 1.102, -2.552]), (1, !₂[0.031, 2.692, 1.719]), (1, !₂[-1.682, 0.872, 3.962]),
   (1, !₂[1.647, 0.838, 4.009]), (1, !₂[0, -3.142, 1.828]), (1, !₂[0.001, 0.693, -4.332])]

noncomputable def quantity : ℝ :=
  (molecule 32 16 nuclei).groundEnergy

def Claim (bound : ℝ) : Prop :=
  bound ≤ quantity
```

## Numerical facts

These assertions were checked in ball arithmetic. The proof assumes them, as the proposition `Facts` about exact real numbers, with their definitions in the namespace `Numerics`. A body of `...` stands for an array in the certificate.

```python
bits=176
def s0()->Real: ...
def R(i:Nat)->Real: ...
def kn(i:Nat,j:Nat)->Real: ...
def sg(i:Nat)->Real: ...
def q(i:Nat,j:Nat)->Real: ...
def co(i:Nat,j:Nat)->Real: ...
def L(i:Nat,j:Nat)->Real: ...
def tt(i:Nat,j:Nat,k:Nat)->Real: ...
def mu()->Real: ...
def ed(i:Nat)->Real: ...
def ns(i:Nat)->Nat: ...
def sw(i:Nat)->Real: ...
def Y(i:Nat,j:Nat)->Real: ...
def C0(i:Nat,j:Nat)->Real: ...
def Z(a:Nat)->Real: return 6 if a==0 else 6 if a==1 else 7 if a==2 else 8 if a==3 else 1 if a==4 else 1 if a==5 else 1 if a==6 else 1 if a==7 else 1
def X(a:Nat,k:Nat)->Real: return (0 if k==0 else 0.933 if k==1 else 2.778) if a==0 else (0 if k==0 else -1.264 if k==1 else 1.018) if a==1 else (0 if k==0 else -1.255 if k==1 else -1.363) if a==2 else (0 if k==0 else 1.102 if k==1 else -2.552) if a==3 else (0.031 if k==0 else 2.692 if k==1 else 1.719) if a==4 else (-1.682 if k==0 else 0.872 if k==1 else 3.962) if a==5 else (1.647 if k==0 else 0.838 if k==1 else 4.009) if a==6 else (0 if k==0 else -3.142 if k==1 else 1.828) if a==7 else (0.001 if k==0 else 0.693 if k==1 else -4.332)

def B(s:Real,d:Real)->Real: return 2/sqrt(pi)*(boys(0,d/s)/sqrt(s))
@table(9,9)
def dd(a:Nat,b:Nat)->Real: return sum((X(a,k)-X(b,k))**2 for k in range(3))
@table(9,9)
def ds(a:Nat,b:Nat)->Real: return 0 if a==b else sqrt(dd(a,b))
def mm(a:Nat,k:Nat,r:Real)->Real: return max(kn(a,k)-r,0)
def flo(a:Nat,l:Real,h:Real)->Real: return sum(min(co(a,k)*mm(a,k,h)**2,co(a,k)*mm(a,k,l)**2) for k in range(16))
def fhi(a:Nat,l:Real,h:Real)->Real: return sum(max(co(a,k)*mm(a,k,h)**2,co(a,k)*mm(a,k,l)**2) for k in range(16))
def dhi(a:Nat,l:Real,h:Real)->Real: return sum(max(co(a,k)*mm(a,k,h),co(a,k)*mm(a,k,l)) for k in range(16))
def Phi(a:Nat,r:Real)->Real: return sum(q(a,k)*B(s0()+sg(k),r**2) for k in range(6))
def ml(w:Real,l:Real,h:Real)->Real: return min(w*l,w*h)
def cell(a:Nat,i:Nat,l:Real,h:Real)->Real: return flo(a,l,h)-Z(a)+ml(Phi(a,h)-dhi(a,l,h)-max(flo(a,l,h)**2,fhi(a,l,h)**2)/2-L(a,i),l,h)
def pt(i:Nat,j:Nat)->Real: return ed(i)+(ed(i+1)-ed(i))*j/ns(i)
def nr()->Real: return sum(Z(a)*Z(b)/ds(a,b) if a<b else 0 for a in range(9) for b in range(9))
@table(95,95)
def yy(a:Nat,b:Nat)->Real: return sum((Y(a,k)-Y(b,k))**2 for k in range(3))
@table(95,95)
def S(a:Nat,b:Nat)->Real: return exp(-yy(a,b)/(sw(a)+sw(b)))/sqrt(pi*(sw(a)+sw(b)))**3
@table(95,95)
def sv(a:Nat,b:Nat)->Real: return sw(a)*sw(b)/(sw(a)+sw(b))
@table(95,95,3)
def M(a:Nat,b:Nat,k:Nat)->Real: return (sw(b)*Y(a,k)+sw(a)*Y(b,k))/(sw(a)+sw(b))
@table(17,16,95)
def GS(k:Nat,i:Nat,c:Nat)->Real: return C0(i,c) if k==0 else GS(k-1,i,c) if i<k else GS(k-1,i,c)-sum(GS(k-1,i,a)*GS(k-1,k-1,b)*S(a,b) for a in range(95) for b in range(95))/sum(GS(k-1,k-1,a)*GS(k-1,k-1,b)*S(a,b) for a in range(95) for b in range(95))*GS(k-1,k-1,c)
@table(16)
def nn(i:Nat)->Real: return sum(GS(16,i,a)*GS(16,i,b)*S(a,b) for a in range(95) for b in range(95))
def CC(i:Nat,a:Nat)->Real: return GS(16,i,a)/sqrt(nn(i))
@table(95,95)
def PP(a:Nat,b:Nat)->Real: return sum(CC(i,a)*CC(i,b) for i in range(16))
def TT(a:Nat,b:Nat,k:Nat)->Real: return S(a,b)*(4/(sw(a)*sw(b)))*(sv(a,b)/2+(M(a,b,k)-Y(a,k))*(M(a,b,k)-Y(b,k)))
def ek(k:Nat)->Real: return sum(PP(a,b)*TT(a,b,k) for a in range(95) for b in range(95))
def ev(c:Nat)->Real: return sum(PP(a,b)*(S(a,b)*B(sv(a,b),sum((M(a,b,k)-X(c,k))**2 for k in range(3)))) for a in range(95) for b in range(95))
def wgt(a:Nat,b:Nat)->Real: return 0 if a<b else 2 if b<a else 1
def ee()->Real: return sum(0 if a<b or c<d or a+b<c+d else wgt(a,b)*wgt(c,d)*wgt(a+b,c+d)*(4*PP(a,b)*PP(c,d)-PP(a,d)*PP(b,c)-PP(a,c)*PP(b,d))*(S(a,b)*S(c,d)*B(sv(a,b)+sv(c,d),sum((M(a,b,k)-M(c,d,k))**2 for k in range(3)))) for a in range(95) for b in range(95) for c in range(95) for d in range(95))
assert 0<s0() and all(0<sg(k) for k in range(6)) and all(0<=q(a,k) for a in range(9) for k in range(6))
assert all(kn(a,k)<=R(a) for a in range(9) for k in range(16)) and all(a==b or R(a)+R(b)<=ds(a,b) for a in range(9) for b in range(9))
assert ed(0)==0 and all(0<=ed(i) and 0<ns(i) for i in range(68)) and all(R(a)<=ed(67) and L(a,67)<=0 and L(a,67)*ed(67)<=-Z(a) for a in range(9))
assert all(0<=cell(a,i,pt(i,j),pt(i,j+1)) for a in range(9) for i in range(67) for j in range(ns(i)))
assert all(j<i or (a==b and i!=j) or (i<67 and i+1<j and ds(a,b)+ed(i+1)<ed(j)) or (j<67 and ed(i+1)+ed(j+1)<ds(a,b)) or tt(a,i,b)<=L(b,j) for a in range(9) for i in range(68) for b in range(9) for j in range(68))
assert all(mu()<=sum(tt(a,i,b) for b in range(9)) for a in range(9) for i in range(68))
assert -472.6301<=show(32*mu()-sum(q(a,k)*q(b,l)*B(sg(k)+sg(l),dd(a,b)) for a in range(9) for k in range(6) for b in range(9) for l in range(6))/2-16*B(s0()+s0(),0)+nr())
assert all(0<sw(a) for a in range(95)) and all(0<nn(i) for i in range(16))
assert show(sum(ek(k) for k in range(3))-2*sum(Z(a)*ev(a) for a in range(9))+ee()/2+nr())< -207.6392
```

The certificate's arrays, by value or by size: s0 = 0.02; R: 9; kn: 9 × 16; sg = [0.001, 0.03, 0.08, 0.18, 0.4, 1.2]; q: 9 × 6; co: 9 × 16; L: 9 × 68; tt: 9 × 68 × 9; mu = -2.3318905852517067; ed: 68; ns: 68; sw: 95; Y: 95 × 3; C0: 16 × 95.

The calls to `show` printed:

```text
[-472.6300195401884143656551 +/- 4.22e-23]
[-207.6393122170057759130945 +/- 1.59e-7]
```

## Proof

Comments that start with `-->` or `/->` are Lean's own output: what is new in the first goal and its hypotheses before the next tactic, apart from very long entries. In them, … is a subterm that hasn't changed since that goal or hypothesis was last shown.

```lean
noncomputable section
open MeasureTheory Numerics Finset Filter Topology
section
variable {α β : Type} [MeasurableSpace α] [MeasurableSpace β] {μ : Measure α} {f g : α → ℝ} {a b : ℝ}
def J (μ : Measure α) (f : α → ℝ) (a : ℝ) := Integrable f μ ∧ ∫ x, f x ∂μ = a
lemma J.add (h : J μ f a) (k : J μ g b) : J μ (fun x => f x+g x) (a+b) := ⟨h.1.add k.1, by rw [integral_add h.1 k.1,h.2,k.2]⟩
lemma J.mul (h : J μ f a) (c : ℝ) : J μ (fun x => c*f x) (c*a) := ⟨h.1.const_mul c, by rw [integral_const_mul,h.2]⟩
lemma J.sub (h : J μ f a) (k : J μ g b) : J μ (fun x => f x-g x) (a-b) := ⟨h.1.sub k.1, by rw [integral_sub h.1 k.1,h.2,k.2]⟩
lemma Js {ι : Type} (s : Finset ι) {f : ι → α → ℝ} {a : ι → ℝ} (h : ∀ i ∈ s, J μ (f i) (a i)) : J μ (fun x => ∑ i ∈ s, f i x) (∑ i ∈ s,a i) :=
 ⟨integrable_finset_sum _ fun i k => (h i k).1, by rw [integral_finset_sum _ fun i k => (h i k).1]; exact sum_congr rfl fun i k => (h i k).2⟩
lemma Ju {ι : Type} [Fintype ι] {f : ι → α → ℝ} {a : ι → ℝ} (h : ∀ i, J μ (f i) (a i)) : J μ (fun x => ∑ i, f i x) (∑ i,a i) := Js _ fun i _ => h i
lemma J.to (h : J μ f a) (e : ∀ x, f x=g x) (k : a=b) : J μ g b := by rwa [← funext e,←k]
lemma J.pos (h : J μ f a) (e : ∀ᵐ x ∂μ, 0≤f x) : 0≤a := h.2 ▸ integral_nonneg_of_ae e
lemma Jn (h : ∫ x, f x ∂μ=a) (k : a≠0) : J μ f a := ⟨.of_integral_ne_zero (h ▸ k),h⟩
lemma J.ton {ν : Measure β} [SFinite μ] [SFinite ν] (h : J μ f a) (F : α×β → ℝ) (m : Measurable F) (p : ∀ z,0≤F z) (k : ∀ᵐ x ∂μ,J ν (fun y => F (x,y)) (f x)) : J (μ.prod ν) F a := by
 have e : f =ᵐ[μ] fun x => ∫ y,F (x,y) ∂ν := k.mono fun x h => h.2.symm
 have i : Integrable F (μ.prod ν) := (integrable_prod_iff m.aestronglyMeasurable).2 ⟨k.mono fun x h => h.1,by simpa only [Real.norm_of_nonneg (p _)] using h.1.congr e⟩
 exact ⟨i,by rw [integral_prod _ i,←integral_congr_ae e,h.2]⟩
end
def g1 (s x : ℝ) := Real.exp (-x^2/s)/√(Real.pi*s)
def H (s : ℝ) (A x : Space) := ∏ k,g1 s (x k-A k)
lemma nq (x : Space) : ‖x‖^2=∑ k,x k^2 := by simp [EuclideanSpace.norm_sq_eq]
lemma He (s A x) : H s A x=Real.exp (-‖x-A‖^2/s)/√(Real.pi*s)^3 := by
 simp [H,g1,nq,←Real.exp_sum,←sum_div]
lemma Hp (s A x) : 0≤H s A x := by rw [He]; /-> ⊢ 0 ≤ Real.exp (-‖x - A‖ ^ 2 / s) / √(Real.pi * s) ^ 3 -/ positivity
lemma Hs (s A x) : H s A x=H s x A := by rw [He,He,norm_sub_rev]
lemma gi {s} (h : 0<s) : J volume (g1 s) 1 := by
 refine Jn ?_ one_ne_zero
 --> ⊢ ∫ (x : ℝ), g1 s x = 1
 simp only [g1,integral_div,show ∀ x:ℝ,-x^2/s= -s⁻¹*x^2 from fun x => by ring,integral_gaussian,div_inv_eq_mul]
 --> ⊢ √(Real.pi * s) / √(Real.pi * s) = 1
 exact div_self (by positivity)
lemma J.sh {f : ℝ → ℝ} {a} (h : J volume f a) (c) : J volume (fun x => f (x-c)) a := ⟨h.1.comp_sub_right c,by rw [integral_sub_right_eq_self,h.2]⟩
lemma Jp {n} {E : Type} [MeasureSpace E] [SigmaFinite (volume : Measure E)] {f : Fin n → E → ℝ} {a : Fin n → ℝ} (h : ∀ k,J volume (f k) (a k)) : J volume (fun x : Fin n → E => ∏ k,f k (x k)) (∏ k,a k) :=
 ⟨Integrable.fintype_prod fun k => (h k).1,by rw [integral_fintype_prod_volume_eq_prod]; /-> ⊢ ∏ i, ∫ (x : E), f i x = ∏ k, a k -/ simp only [(h _).2]⟩
lemma J.mp {α β : Type} [MeasurableSpace α] [MeasurableSpace β] {μ ν f a} {e : α ≃ᵐ β} (h : J ν f a) (m : MeasurePreserving e μ ν) : J μ (fun x => f (e x)) a := ⟨m.integrable_comp_of_integrable h.1,(m.integral_comp' f).trans h.2⟩
lemma J3 {f : Fin 3 → ℝ → ℝ} {a : Fin 3 → ℝ} (h : ∀ k,J volume (f k) (a k)) : J volume (fun x : Space => ∏ k,f k (x k)) (∏ k,a k) :=
 (Jp h).mp (EuclideanSpace.volume_preserving_symm_measurableEquiv_toLp (Fin 3))
lemma Hi {s} (h : 0<s) (A) : J volume (H s A) 1 := (J3 fun k => (gi h).sh (A k)).to (fun _ => rfl) (by simp)
def mid (s t : ℝ) (A C : Space) : Space := WithLp.toLp 2 fun k => (t*A k+s*C k)/(s+t)
lemma Hm {s t} (h : 0<s) (k : 0<t) (A C x) : H s A x*H t C x=H (s+t) C A*H (s*t/(s+t)) (mid s t A C) x := by
 simp only [H,←prod_mul_distrib]
 --> ⊢ ∏ x_1, g1 s (x.ofLp x_1 - A.ofLp x_1) * g1 t (x.ofLp x_1 - C.ofLp x_1) = ∏ x_1, g1 (s + t) (A.ofLp x_1 - C.ofLp x_1) * g1 (s * t / (s + t)) (x.ofLp x_1 - (mid s t A C).ofLp x_1)
 refine prod_congr rfl fun i _ => ?_
 --> i : Fin 3;  x✝ : i ∈ univ
 --> ⊢ g1 s (x.ofLp i - A.ofLp i) * g1 t (x.ofLp i - C.ofLp i) = g1 (s + t) (A.ofLp i - C.ofLp i) * g1 (s * t / (s + t)) (x.ofLp i - (mid s t A C).ofLp i)
 simp only [g1,mid,div_mul_div_comm,←Real.exp_add]
 --> ⊢ Real.exp (-(x.ofLp i - A.ofLp i) ^ 2 / s + -(x.ofLp i - C.ofLp i) ^ 2 / t) / (√(Real.pi * s) * √(Real.pi * t)) = Real.exp (-(A.ofLp i - C.ofLp i) ^ 2 / (s + t) + -(x.ofLp i - (t * A.ofLp i + s * C.ofLp i) / (s + t)) ^ 2 / (s * t / (s + t))) / (√(Real.pi * (s + t)) * √(Real.pi * (s * t / (s + t))))
 rw [←Real.sqrt_mul (by positivity),←Real.sqrt_mul (by positivity)]
 --> ⊢ … / √(Real.pi * s * (Real.pi * t)) = … / √(Real.pi * (s + t) * (Real.pi * (s * t / (s + t))))
 congr 2 <;> field_simp <;> ring
lemma HH {s t} (h : 0<s) (k : 0<t) (A C) : J volume (fun x => H s A x*H t C x) (H (s+t) C A) :=
 ((Hi (by positivity) _).mul _).to (fun x => (Hm h k A C x).symm) (mul_one _)
abbrev vp : Measure ℝ := volume.restrict (Set.Ioi 0)
lemma vpp : ∀ᵐ t ∂vp,0<t := ae_restrict_mem measurableSet_Ioi
lemma subs {s} (h : 0≤ s) (A x) : ∫ t,Real.pi*H (s+t) A x ∂vp=2/√Real.pi*∫ u in {u:ℝ | 0<u ∧ s*u^2<1},Real.exp (-‖x-A‖^2*u^2) := by
 have e : {u:ℝ | 0<u ∧ s*u^2<1}=(fun t => (√(s+t))⁻¹) '' Set.Ioi 0 := by
  ext u; constructor
  --> u : ℝ  ⊢ u ∈ {u | 0 < u ∧ s * u ^ 2 < 1} → u ∈ (fun t => (√(s + t))⁻¹) '' Set.Ioi 0
  · rintro ⟨a,b⟩
    --> a : 0 < u;  b : s * u ^ 2 < 1
    exact ⟨1/u^2-s,sub_pos.2 ((lt_div_iff₀ (by positivity)).2 b),by simp [a.le]⟩
  --> u : ℝ  ⊢ u ∈ (fun t => (√(s + t))⁻¹) '' Set.Ioi 0 → u ∈ {u | 0 < u ∧ s * u ^ 2 < 1}
  · rintro ⟨t,(k:0<t),rfl⟩
    --> t : ℝ;  k : 0 < t  ⊢ (fun t => (√(s + t))⁻¹) t ∈ {u | 0 < u ∧ s * u ^ 2 < 1}
    refine ⟨by positivity,?_⟩
    --> ⊢ s * (fun t => (√(s + t))⁻¹) t ^ 2 < 1
    rw [inv_pow,Real.sq_sqrt (by positivity),←div_eq_mul_inv,div_lt_one] <;> linarith
 rw [e,integral_image_eq_integral_abs_deriv_smul measurableSet_Ioi (f':=fun t => -(1/(2*√(s+t)))/√(s+t)^2),←integral_const_mul]
 --> ⊢ … = ∫ (a : ℝ) in Set.Ioi 0, 2 / √Real.pi * |-(1 / (2 * √(s + a))) / √(s + a) ^ 2| • Real.exp (-‖x - A‖ ^ 2 * (√(s + a))⁻¹ ^ 2)
 · refine integral_congr_ae (vpp.mono fun t k => ?_)
   --> t : ℝ;  k : 0 < t  ⊢ (fun t => Real.pi * H (s + t) A x) t = (fun a => …) t
   have p : 0<s+t := by positivity
   simp only [He,smul_eq_mul]
   --> ⊢ Real.pi * (Real.exp (-‖x - A‖ ^ 2 / (s + t)) / √(Real.pi * (s + t)) ^ 3) = 2 / √Real.pi * (|-(1 / (2 * √(s + t))) / √(s + t) ^ 2| * Real.exp (-‖x - A‖ ^ 2 * (√(s + t))⁻¹ ^ 2))
   rw [inv_pow,show -‖x-A‖^2*(√(s+t)^2)⁻¹= -‖x-A‖^2/(s+t) by rw [Real.sq_sqrt p.le];rfl,abs_div,abs_neg,abs_of_pos (by positivity),abs_of_pos (by positivity),Real.sqrt_mul Real.pi_pos.le]
   --> ⊢ Real.pi * (Real.exp (-‖x - A‖ ^ 2 / (s + t)) / (√Real.pi * √(s + t)) ^ 3) = 2 / √Real.pi * (1 / (2 * √(s + t)) / √(s + t) ^ 2 * Real.exp (-‖x - A‖ ^ 2 / (s + t)))
   field_simp
   --> ⊢ Real.pi = √Real.pi ^ 2
   rw [Real.sq_sqrt Real.pi_pos.le]
 --> ⊢ ∀ x ∈ Set.Ioi 0, HasDerivWithinAt (fun t => (√(s + t))⁻¹) (-(1 / (2 * √(s + x))) / √(s + x) ^ 2) (Set.Ioi 0) x
 · intro t (k:0<t)
   --> t : ℝ;  k : 0 < t
   --> ⊢ HasDerivWithinAt (fun t => (√(s + t))⁻¹) (-(1 / (2 * √(s + t))) / √(s + t) ^ 2) (Set.Ioi 0) t
   exact ((((hasDerivAt_id' t).const_add s).sqrt (by positivity)).inv (by positivity)).hasDerivWithinAt
 --> ⊢ Set.InjOn (fun t => (√(s + t))⁻¹) (Set.Ioi 0)
 · intro t (k:0<t) u (l:0<u) e
   --> t : ℝ;  k : 0 < t;  u : ℝ;  l : 0 < u;  e : (fun t => (√(s + t))⁻¹) t = (fun t => (√(s + t))⁻¹) u
   --> ⊢ t = u
   have := (Real.sqrt_inj (by positivity) (by positivity)).1 (inv_injective e)
   --> this : s + t = s + u
   linarith
lemma Bp {s} (h : 0<s) (d) : 0<B s d := by
 have : 0<boys 0 (d/s) := intervalIntegral.intervalIntegral_pos_of_pos (Continuous.intervalIntegrable (by fun_prop) _ _) (fun x => by simp [Real.exp_pos]) one_pos
 unfold B; /-> ⊢ 0 < 2 / √Real.pi * (boys 0 (d / s) / √s) -/ positivity
lemma Bm {s d e} (h : 0<s) (k : d≤e) : B s e≤B s d := by
 have : boys 0 (e/s)≤boys 0 (d/s) := by
  refine intervalIntegral.integral_mono zero_le_one (Continuous.intervalIntegrable (by fun_prop) _ _) (Continuous.intervalIntegrable (by fun_prop) _ _) fun x => ?_
  simp only [mul_zero,pow_zero,one_mul]; gcongr
 unfold B; gcongr
lemma KB {s} (h : 0<s) (A x) : J vp (fun t => Real.pi*H (s+t) A x) (B s (‖x-A‖^2)) := by
 refine Jn ?_ (Bp h _).ne'
 --> ⊢ ∫ (x_1 : ℝ), Real.pi * H (s + x_1) A x ∂vp = B s (‖x - A‖ ^ 2)
 have p := Real.sqrt_pos.2 h
 --> p : 0 < √s
 have e : {u:ℝ | 0<u ∧ s*u^2<1}=Set.Ioo 0 (1/√s) := by
  ext u; refine and_congr_right fun k => ?_
  --> u : ℝ;  k : 0 < u  ⊢ s * u ^ 2 < 1 ↔ u < 1 / √s
  rw [lt_div_iff₀ p,←sq_lt_one_iff₀ (mul_pos k p).le,mul_pow,Real.sq_sqrt h.le,mul_comm]
 rw [subs h.le,e,←integral_Ioc_eq_integral_Ioo,←intervalIntegral.integral_of_le (by positivity),B]
 --> ⊢ 2 / √Real.pi * ∫ (x_1 : ℝ) in 0..1 / √s, Real.exp (-‖x - A‖ ^ 2 * x_1 ^ 2) = 2 / √Real.pi * (boys 0 (‖x - A‖ ^ 2 / s) / √s)
 congr 1
 --> ⊢ ∫ (x_1 : ℝ) in 0..1 / √s, Real.exp (-‖x - A‖ ^ 2 * x_1 ^ 2) = boys 0 (‖x - A‖ ^ 2 / s) / √s
 have := intervalIntegral.integral_comp_div (a:=0) (b:=1) (fun u => Real.exp (-‖x-A‖^2*u^2)) p.ne'
 --> this : ∫ (x_1 : ℝ) in 0..1, Real.exp (-‖x - A‖ ^ 2 * (x_1 / √s) ^ 2) = √s • ∫ (x_1 : ℝ) in 0 / √s..1 / √s, Real.exp (-‖x - A‖ ^ 2 * x_1 ^ 2)
 rw [zero_div,smul_eq_mul] at this
 --> this : … = √s * ∫ (x_1 : ℝ) in 0..1 / √s, Real.exp (-‖x - A‖ ^ 2 * x_1 ^ 2)
 rw [eq_div_iff p.ne',mul_comm,←this,boys]
 congr 1; ext u; simp only [div_pow,Real.sq_sqrt h.le]; /-> u : ℝ  ⊢ Real.exp (-‖x - A‖ ^ 2 * (u ^ 2 / s)) = u ^ (2 * 0) * Real.exp (-(‖x - A‖ ^ 2 / s) * u ^ 2) -/ ring_nf
lemma K0 {A x} (h : x≠A) : J vp (fun t => Real.pi*H (0+t) A x) (‖x-A‖⁻¹) := by
 refine Jn ?_ (by simpa [sub_eq_zero])
 --> ⊢ ∫ (x_1 : ℝ), Real.pi * H (0 + x_1) A x ∂vp = ‖x - A‖⁻¹
 rw [subs le_rfl,show {u:ℝ | 0<u ∧ 0*u^2<1}=Set.Ioi 0 by ext;simp,integral_gaussian_Ioi,Real.sqrt_div Real.pi_pos.le,Real.sqrt_sq (norm_nonneg _)]
 --> ⊢ 2 / √Real.pi * (√Real.pi / ‖x - A‖ / 2) = ‖x - A‖⁻¹
 field_simp
lemma smear {s p} (h : 0≤ s) (k : 0<p) (A C) {f : Space → ℝ} (e : ∀ᵐ x,J vp (fun t => Real.pi*H (s+t) C x) (f x)) : J volume (fun x => H p A x*f x) (B (p+s) (‖A-C‖^2)) := by
 have j := (KB (s:=p+s) (by positivity) C A).ton (ν:=volume) (fun z => H p A z.2*(Real.pi*H (s+z.1) C z.2)) (by simp only [He];fun_prop) (fun z => by simp only [He];/-> z : ℝ × Space  ⊢ 0 ≤ Real.exp (-‖z.2 - A‖ ^ 2 / p) / √(Real.pi * p) ^ 3 * (Real.pi * (Real.exp (-‖z.2 - C‖ ^ 2 / (s + z.1)) / √(Real.pi * (s + z.1)) ^ 3)) -/ positivity)
  (vpp.mono fun t l => ((HH k (t:=s+t) (by positivity) A C).mul Real.pi).to (fun x => by ring) (by rw [add_assoc]))
 --> j : J (vp.prod volume) (fun z => H p A z.2 * (Real.pi * H (s + z.1) C z.2)) (B (p + s) (‖A - C‖ ^ 2))
 refine Jn ?_ (Bp (by positivity) _).ne'
 --> ⊢ ∫ (x : Space), H p A x * f x = B (p + s) (‖A - C‖ ^ 2)
 rw [←j.2,integral_prod_symm _ j.1]
 --> ⊢ ∫ (x : Space), H p A x * f x = ∫ (y : Space), ∫ (x : ℝ), H p A (x, y).2 * (Real.pi * H (s + (x, y).1) C (x, y).2) ∂vp
 exact integral_congr_ae (e.mono fun x l => (l.mul (H p A x)).2.symm)
lemma HV {p} (k : 0<p) (A C) : J volume (fun x => H p A x*‖x-C‖⁻¹) (B p (‖A-C‖^2)) := by
 simpa using smear le_rfl k A C ((volume.ae_ne C).mono fun x => K0)
lemma HE {s p} (h : 0<s) (k : 0<p) (A C) : J volume (fun z : Space×Space => H s A z.1*H p C z.2*‖z.1-z.2‖⁻¹) (B (s+p) (‖A-C‖^2)) :=
 (smear k.le h A C (.of_forall (KB k C))).ton _ (by simp only [He];fun_prop) (fun z => by simp only [He];positivity) (.of_forall fun x => ((HV k C x).mul (H s A x)).to (fun y => by simp only [norm_sub_rev,mul_assoc]) (by rw [norm_sub_rev]))
lemma Jsplit {n} (i : Fin (n+1)) {f : Space×(Fin n → Space) → ℝ} {a} (h : J volume f a) : J volume (fun x : Fin (n+1) → Space => f (x i,fun k => x (i.succAbove k))) a := h.mp (volume_preserving_piFinSuccAbove (fun _ => Space) i)
lemma J.pr {α β : Type} [MeasureSpace α] [MeasureSpace β] [SFinite (volume : Measure α)] [SFinite (volume : Measure β)] {f : α → ℝ} {g : β → ℝ} {a b} (h : J volume f a) (k : J volume g b) : J volume (fun z : α×β => f z.1*g z.2) (a*b) := ⟨h.1.mul_prod k.1,by rw [←h.2,←k.2];exact integral_prod_mul f g⟩
abbrev Cf := Fin 32 → Space
lemma J1 {f : Fin 32 → Space → ℝ} {a : Fin 32 → ℝ} (h : ∀ k,J volume (f k) (a k)) (i) {g : Space → ℝ} {b} (e : J volume g b) : J volume (fun x : Cf => g (x i)*∏ k,if k=i then 1 else f k (x k)) (b*∏ k,if k=i then 1 else a k) := by
 refine (Jsplit i (e.pr (Jp fun k => h (i.succAbove k)))).to (fun x => ?_) ?_ <;> simp [Fin.prod_univ_succAbove _ i]
lemma pull (f : Fin 32 → ℝ) (i) : ∏ k,f k=f i*∏ k,if k=i then 1 else f k := by simp [Fin.prod_univ_succAbove _ i]
lemma J2 {f : Fin 32 → Space → ℝ} {a : Fin 32 → ℝ} (h : ∀ k,J volume (f k) (a k)) {i j} (n : j≠i) {b} (e : J volume (fun z : Space×Space => f i z.1*f j z.2*‖z.1-z.2‖⁻¹) b) : J volume (fun x : Cf => (∏ k,f k (x k))*‖x i-x j‖⁻¹) (b*∏ k,if k=i ∨ k=j then 1 else a k) := by
 obtain ⟨l,rfl⟩ := Fin.exists_succAbove_eq n
 --> l : Fin 31;  n : i.succAbove l ≠ i
 --> e : J volume (fun z => f i z.1 * f (i.succAbove l) z.2 * ‖z.1 - z.2‖⁻¹) b
 --> ⊢ J volume (fun x => (∏ k, f k (x k)) * ‖x i - x (i.succAbove l)‖⁻¹) (b * ∏ k, if k = i ∨ k = i.succAbove l then 1 else a k)
 have p := (e.pr (Jp fun k => h (i.succAbove (l.succAbove k)))).mp (MeasurePreserving.symm _ volume_preserving_prodAssoc)
 --> p : J volume (fun x => f i (MeasurableEquiv.prodAssoc.symm x).1.1 * f (i.succAbove l) (MeasurableEquiv.prodAssoc.symm x).1.2 * ‖(MeasurableEquiv.prodAssoc.symm x).1.1 - (MeasurableEquiv.prodAssoc.symm x).1.2‖⁻¹ * ∏ k, f (i.succAbove (l.succAbove k)) ((MeasurableEquiv.prodAssoc.symm x).2 k)) (b * ∏ k, a (i.succAbove (l.succAbove k)))
 have q := p.mp (μ:=volume) (e:=(MeasurableEquiv.refl Space).prodCongr (MeasurableEquiv.piFinSuccAbove (fun _ => Space) l)) ((MeasurePreserving.id volume).prod (volume_preserving_piFinSuccAbove (fun _ => Space) l))
 refine (Jsplit i q).to (fun x => ?_) ?_
 --> x : Fin (31 + 1) → Space  ⊢ (long)
 · change f i (x i)*f _ (x (i.succAbove l))*‖x i-x (i.succAbove l)‖⁻¹*(∏ k,f (i.succAbove (l.succAbove k)) (x (i.succAbove (l.succAbove k))))=_
   --> ⊢ f i (x i) * f (i.succAbove l) (x (i.succAbove l)) * ‖x i - x (i.succAbove l)‖⁻¹ * ∏ k, f (i.succAbove (l.succAbove k)) (x (i.succAbove (l.succAbove k))) = …
   rw [Fin.prod_univ_succAbove _ i,Fin.prod_univ_succAbove _ l];/-> ⊢ … = f i (x i) * (f (i.succAbove l) (x (i.succAbove l)) * ∏ i_1, f (i.succAbove (l.succAbove i_1)) (x (i.succAbove (l.succAbove i_1)))) * ‖x i - x (i.succAbove l)‖⁻¹ -/ ring
 --> ⊢ b * ∏ k, a (i.succAbove (l.succAbove k)) = b * ∏ k, if k = i ∨ k = i.succAbove l then 1 else a k
 · simp [Fin.prod_univ_succAbove _ i,Fin.prod_univ_succAbove _ l]
lemma domi {u w : Cf → ℝ} (c : Continuous u) (s : HasCompactSupport u) (h : Integrable fun x : Cf => (∏ k,H 1 0 (x k))*w x) : Integrable fun x => u x*w x := by
 have p (x : Cf) : (∏ k,H 1 0 (x k))≠0 := by simp only [He];/-> ⊢ ∏ x_1, Real.exp (-‖x x_1 - 0‖ ^ 2 / 1) / √(Real.pi * 1) ^ 3 ≠ 0 -/ positivity
 have d : Continuous fun x : Cf => u x*(∏ k,H 1 0 (x k))⁻¹ := c.mul (.inv₀ (by simp only [He];fun_prop) p)
 obtain ⟨C,b⟩ := d.bounded_above_of_compact_support s.mul_right
 --> C : ℝ;  b : ∀ (x : Cf), ‖u x * (∏ k, H 1 0 (x k))⁻¹‖ ≤ C
 refine (h.bdd_mul d.aestronglyMeasurable (.of_forall b)).congr (.of_forall fun x => ?_)
 --> x : Cf
 --> ⊢ (fun x => u x * (∏ k, H 1 0 (x k))⁻¹ * ((∏ k, H 1 0 (x k)) * w x)) x = (fun x => u x * w x) x
 simp only [mul_assoc,inv_mul_cancel_left₀ (p x)]
lemma iV {u : Cf → ℝ} (c : Continuous u) (s : HasCompactSupport u) (i A) : Integrable fun x => u x*‖x i-A‖⁻¹ :=
 domi c s ((J1 (fun _ => Hi one_pos 0) i (HV one_pos 0 A)).to (fun x => by rw [pull (fun k => H 1 0 (x k)) i];ring) rfl).1
lemma iE {u : Cf → ℝ} (c : Continuous u) (s : HasCompactSupport u) {i j} (n : j≠i) : Integrable fun x => u x*‖x i-x j‖⁻¹ :=
 domi c s (J2 (fun _ => Hi one_pos 0) n (HE one_pos one_pos 0 0)).1
def XX (a : Fin 9) : Space := WithLp.toLp 2 fun k => X a k
lemma dde (a b : Fin 9) : dd a b=‖XX a-XX b‖^2 := by simp [dd,nq,sum_range,XX]
lemma dse (a b : Fin 9) : ds a b=‖XX a-XX b‖ := by
 by_cases h : a=b <;> simp [ds,dde,Fin.val_inj,h]
lemma nuc : nuclei=List.ofFn fun a : Fin 9 => (Z a,XX a) := by
 simp [nuclei,List.ofFn_succ,Z,XX,X,funext_iff,Fin.forall_fin_succ]
lemma nre : nuclearRepulsion nuclei=nr := by
 have (n) (f : Fin n → ℝ×Space) : nuclearRepulsion (List.ofFn f)=∑ a,∑ b,if a<b then (f a).1*(f b).1/‖(f a).2-(f b).2‖ else 0 := by
  induction n with
  --> f : Fin 0 → ℝ × Space
  | zero => simp [nuclearRepulsion]
  --> h : ∀ (f : Fin n → ℝ × Space), nuclearRepulsion (List.ofFn f) = ∑ a, ∑ b, if a < b then (f a).1 * (f b).1 / ‖(f a).2 - (f b).2‖ else 0
  --> f : Fin (n + 1) → ℝ × Space
  | succ n h => simp [List.ofFn_succ,nuclearRepulsion,h,Fin.sum_univ_succ,List.sum_ofFn]
 rw [nuc,this];/-> ⊢ (∑ a, ∑ b, if a < b then (Z ↑a, XX a).1 * (Z ↑b, XX b).1 / ‖(Z ↑a, XX a).2 - (Z ↑b, XX b).2‖ else 0) = nr -/ simp only [nr,sum_range,dse,Fin.lt_def]
abbrev Mol := molecule 32 16 nuclei
def Ve (x : Cf) := ∑ i,∑ j,‖x i-x j‖⁻¹
lemma pot (x) : Mol.potential x=Ve x/2-(∑ i,∑ a : Fin 9,Z a*‖x i-XX a‖⁻¹)+nr := by
 have e (i j) : ‖x i-x j‖⁻¹=(if j∈Iio i then ‖x i-x j‖⁻¹ else 0)+(if i∈Iio j then ‖x j-x i‖⁻¹ else 0) := by
  rcases lt_trichotomy i j with h|h|h
  --> h : i < j
  · simp [h,h.not_gt,norm_sub_rev]
  --> h : i = j
  · simp [h]
  --> h : j < i
  · simp [h,h.not_gt]
 have : Ve x=2*∑ i,∑ j∈Iio i,‖x i-x j‖⁻¹ := by
  rw [Ve,sum_congr rfl fun i _ => sum_congr rfl fun j _ => e i j]
  --> ⊢ ∑ i, ∑ j, ((if j ∈ Iio i then ‖x i - x j‖⁻¹ else 0) + if i ∈ Iio j then ‖x j - x i‖⁻¹ else 0) = 2 * ∑ i, ∑ j < i, ‖x i - x j‖⁻¹
  simp only [sum_add_distrib];rw [add_comm,sum_comm];simp only [sum_ite_mem,univ_inter];/-> ⊢ ∑ x_1, ∑ x_2 < x_1, ‖x x_1 - x x_2‖⁻¹ + ∑ x_1, ∑ x_2 < x_1, ‖x x_1 - x x_2‖⁻¹ = 2 * ∑ x_1, ∑ x_2 < x_1, ‖x x_1 - x x_2‖⁻¹ -/ ring
 change coulomb _ _+_=_
 --> ⊢ coulomb nuclei x + nuclearRepulsion nuclei = Ve x / 2 - ∑ i, ∑ a, Z ↑a * ‖x i - XX a‖⁻¹ + nr
 rw [nre,this,coulomb,nuc];simp only [List.map_ofFn,List.sum_ofFn,Function.comp,sum_sub_distrib,div_eq_mul_inv,one_mul];/-> ⊢ ∑ x_1, ∑ x_2 < x_1, ‖x x_1 - x x_2‖⁻¹ - ∑ x_1, ∑ x_2, Z ↑x_2 * ‖x x_1 - XX x_2‖⁻¹ + nr = (2 * ∑ i, ∑ j < i, ‖x i - x j‖⁻¹) * 2⁻¹ - ∑ i, ∑ a, Z ↑a * ‖x i - XX a‖⁻¹ + nr -/ ring
def dir (i : Fin 32) (k : Fin 3) : Cf := Pi.single i (EuclideanSpace.single k 1)
lemma kin (u x) : kinetic Mol.mass u x=∑ i,∑ k,fderiv ℝ u x (dir i k)^2/2 := by simp only [kinetic,molecule,mul_one,dir]
def ff (a : ℕ) (r : ℝ) := ∑ k∈range 16,co a k*mm a k r^2
def fp (a : ℕ) (r : ℝ) := -2*∑ k∈range 16,co a k*mm a k r
@[fun_prop] lemma ffc (a) : Continuous (ff a) := by unfold ff mm;/-> ⊢ Continuous fun r => ∑ k ∈ range 16, co a k * max (kn a k - r) 0 ^ 2 -/ fun_prop
@[fun_prop] lemma fpc (a) : Continuous (fp a) := by unfold fp mm;/-> ⊢ Continuous fun r => -2 * ∑ k ∈ range 16, co a k * max (kn a k - r) 0 -/ fun_prop
lemma dmax (x : ℝ) : HasDerivAt (fun x : ℝ => max x 0^2) (2*max x 0) x := …  -- left out, as it's much like another proof
lemma ffd (a r) : HasDerivAt (ff a) (fp a r) r := by
 unfold fp ff;rw [mul_sum]
 --> ⊢ HasDerivAt (fun r => ∑ k ∈ range 16, co a k * mm a k r ^ 2) (∑ i ∈ range 16, -2 * (co a i * mm a i r)) r
 refine HasDerivAt.fun_sum fun k _ => ?_
 --> k : ℕ;  x✝ : k ∈ range 16  ⊢ HasDerivAt (fun r => co a k * mm a k r ^ 2) (-2 * (co a k * mm a k r)) r
 exact (((dmax _).comp r ((hasDerivAt_id' r).const_sub (kn a k))).const_mul (co a k)).congr_deriv (by unfold mm;/-> ⊢ co a k * (2 * max (kn a k - r) 0 * -1) = -2 * (co a k * max (kn a k - r) 0) -/ ring)
lemma fz (F : Facts) (a : Fin 9) {r} (h : R a≤ r) : ff a r=0 ∧ fp a r=0 := by
 have (k : Fin 16) : mm a k r=0 := max_eq_right (by linarith [F.2.1.1 a a.2 k k.2])
 simp [ff,fp,sum_range,this]
lemma fb (F : Facts) (a : Fin 9) : ∃ C,∀ r,0≤ r → |ff a r|≤C ∧ |fp a r|≤C := by
 obtain ⟨C,h⟩ := (isCompact_Icc (a:=0) (b:=R a)).exists_bound_of_continuousOn ((ffc a).prodMk (fpc a)).continuousOn
 --> C : ℝ;  h : ∀ x ∈ Set.Icc 0 (R ↑a), ‖(ff (↑a) x, fp (↑a) x)‖ ≤ C
 refine ⟨max C 0,fun r p => ?_⟩
 --> r : ℝ;  p : 0 ≤ r  ⊢ |ff (↑a) r| ≤ max C 0 ∧ |fp (↑a) r| ≤ max C 0
 rcases le_total r (R a) with k|k
 --> k : r ≤ R ↑a
 · exact norm_prod_le_iff.1 ((h r ⟨p,k⟩).trans (le_max_left _ _))
 --> k : R ↑a ≤ r
 · simp [fz F a k]
def rho (d : ℝ) (y : Space) := √(‖y‖^2+d)
def G (a k d) (y : Space) := ff a (rho d y)*(y k/rho d y)
def G' (a k d) (y : Space) := fp a (rho d y)*(y k/rho d y)^2+ff a (rho d y)*(1-(y k/rho d y)^2)*(rho d y)⁻¹
lemma Gd (a k y) {d} (h : 0<d) : HasDerivAt (fun t : ℝ => G a k d (y+t•EuclideanSpace.single k 1)) (G' a k d y) 0 := by
 have p : rho d y≠0 := by unfold rho;/-> ⊢ √(‖y‖ ^ 2 + d) ≠ 0 -/ positivity
 have r : HasDerivAt (fun t : ℝ => rho d (y+t•EuclideanSpace.single k 1)) (y k/rho d y) 0 := by
  refine (((((hasDerivAt_id' (0:ℝ)).smul_const (EuclideanSpace.single k (1:ℝ))).const_add y).norm_sq.add_const d).sqrt (by positivity)).congr_deriv ?_
  --> ⊢ 2 * inner ℝ (y + 0 • EuclideanSpace.single k 1) (1 • EuclideanSpace.single k 1) / (2 * √(‖y + 0 • EuclideanSpace.single k 1‖ ^ 2 + d)) = y.ofLp k / rho d y
  simp [rho,EuclideanSpace.inner_single_right];/-> ⊢ 2 * y.ofLp k / (2 * √(‖y‖ ^ 2 + d)) = y.ofLp k / √(‖y‖ ^ 2 + d) -/ ring
 have s : HasDerivAt (fun t : ℝ => (y+t•EuclideanSpace.single k 1 : Space) k) 1 0 := by simpa using (hasDerivAt_id' (0:ℝ)).const_add (y k)
 refine (((ffd a _).comp 0 r).mul (s.div r (by simpa))).congr_deriv ?_
 simp [G'];/-> ⊢ fp a (rho d y) * (y.ofLp k / rho d y) * (y.ofLp k / rho d y) + ff a (rho d y) * ((rho d y - y.ofLp k * (y.ofLp k / rho d y)) / rho d y ^ 2) = fp a (rho d y) * (y.ofLp k / rho d y) ^ 2 + ff a (rho d y) * (1 - (y.ofLp k / rho d y) ^ 2) * (rho d y)⁻¹ -/ field_simp
lemma aen (i : Fin 32) (A : Space) : ∀ᵐ x : Cf,x i≠A := Measure.ae_eval_ne (fun _ : Fin 32 => (volume : Measure Space)) i A
lemma ibp (F : Facts) {u : Cf → ℝ} (c : ContDiff ℝ (⊤:ℕ∞) u) (s : HasCompactSupport u) (i k) (a : Fin 9) : J volume (fun x => G' a k 0 (x i-XX a)*u x+G a k 0 (x i-XX a)*fderiv ℝ u x (dir i k)) 0 := by
 have cu := c.continuous
 --> cu : Continuous u
 have cv : Continuous fun x => fderiv ℝ u x (dir i k) := (c.continuous_fderiv (by simp)).clm_apply continuous_const
 have sv := s.fderiv_apply ℝ (dir i k)
 --> sv : HasCompactSupport fun x => (fderiv ℝ u x) (dir i k)
 let f (d) (x : Cf) := G' a k d (x i-XX a)*u x+G a k d (x i-XX a)*fderiv ℝ u x (dir i k)
 have z (d) (h : 0<d) : ∫ x,f d x=0 := by
  have c1 : Continuous fun x : Cf => G a k d (x i-XX a) := by unfold G rho;/-> ⊢ Continuous fun x => ff ↑a √(‖x i - XX a‖ ^ 2 + d) * ((x i - XX a).ofLp k / √(‖x i - XX a‖ ^ 2 + d)) -/ fun_prop (disch:=intros;/-> x✝ : Cf  ⊢ √(‖x✝ i - XX a‖ ^ 2 + d) ≠ 0 -/ positivity)
  have c2 : Continuous fun x : Cf => G' a k d (x i-XX a) := by unfold G' rho;/-> ⊢ Continuous fun x => fp ↑a √(‖x i - XX a‖ ^ 2 + d) * ((x i - XX a).ofLp k / √(‖x i - XX a‖ ^ 2 + d)) ^ 2 + ff ↑a √(‖x i - XX a‖ ^ 2 + d) * (1 - ((x i - XX a).ofLp k / √(‖x i - XX a‖ ^ 2 + d)) ^ 2) * (√(‖x i - XX a‖ ^ 2 + d))⁻¹ -/ fun_prop (disch:=intros;positivity)
  have I {g v : Cf → ℝ} (a : Continuous g) (b : Continuous v) (s : HasCompactSupport v) : Integrable fun x => g x*v x := (a.mul b).integrable_of_hasCompactSupport s.mul_left
  have := integral_bilinear_hasLineDerivAt_right_eq_neg_left_of_integrable (B:=ContinuousLinearMap.mul ℝ ℝ) (v:=dir i k) (I c2 cu s) (I c1 cv sv) (I c1 cu s) (fun x _ => by simpa [HasLineDerivAt,dir,add_sub_right_comm] using Gd a k (x i-XX a) h) (fun x _ => (c.differentiable (by simp) x).hasFDerivAt.hasLineDerivAt _)
  --> this : ∫ (x : Cf), ((ContinuousLinearMap.mul ℝ ℝ) (G (↑a) k d (x i - XX a))) ((fderiv ℝ u x) (dir i k)) ∂volume = -∫ (x : Cf), ((ContinuousLinearMap.mul ℝ ℝ) (G' (↑a) k d (x i - XX a))) (u x) ∂volume
  rw [integral_add (I c2 cu s) (I c1 cv sv)]
  --> ⊢ (∫ (a_1 : Cf), G' (↑a) k d (a_1 i - XX a) * u a_1) + ∫ (a_1 : Cf), G (↑a) k d (a_1 i - XX a) * (fderiv ℝ u a_1) (dir i k) = 0
  simp only [ContinuousLinearMap.mul_apply'] at this;/-> this : ∫ (x : Cf), G (↑a) k d (x i - XX a) * (fderiv ℝ u x) (dir i k) ∂volume = -∫ (x : Cf), G' (↑a) k d (x i - XX a) * u x ∂volume -/ linarith
 obtain ⟨C,b⟩ := fb F a
 --> C : ℝ;  b : ∀ (r : ℝ), 0 ≤ r → |ff (↑a) r| ≤ C ∧ |fp (↑a) r| ≤ C
 have Cp : 0≤C := (abs_nonneg _).trans (b 0 le_rfl).1
 let w (x : Cf) := C*(‖u x‖+‖u x‖*‖x i-XX a‖⁻¹+‖fderiv ℝ u x (dir i k)‖)
 have iw : Integrable w := (((cu.integrable_of_hasCompactSupport s).norm.add (iV cu.norm s.norm i _)).add (cv.integrable_of_hasCompactSupport sv).norm).const_mul C
 have m (d) : AEStronglyMeasurable (f d) volume := by
  refine (Measurable.add (.mul ?_ cu.measurable) (.mul ?_ cv.measurable)).aestronglyMeasurable <;> simp only [G,G',rho] <;> fun_prop
 have bd (d) (h : 0≤ d) : ∀ᵐ x,‖f d x‖≤ w x := by
  filter_upwards [aen i (XX a)] with x n
  --> x : Cf;  n : x i ≠ XX a
  have p := norm_sub_pos_iff.2 n
  --> p : 0 < ‖x i - XX a‖
  simp only [f,w];generalize x i-XX a=y at *
  --> y : Space;  p : 0 < ‖y‖
  --> ⊢ ‖G' (↑a) k d y * u x + G (↑a) k d y * (fderiv ℝ u x) (dir i k)‖ ≤ C * (‖u x‖ + ‖u x‖ * ‖y‖⁻¹ + ‖(fderiv ℝ u x) (dir i k)‖)
  have l : ‖y‖≤ rho d y := Real.le_sqrt_of_sq_le (by linarith)
  have r := p.trans_le l
  --> r : 0 < rho d y
  obtain ⟨b1,b2⟩ := b _ r.le
  --> b1 : |ff (↑a) (rho d y)| ≤ C;  b2 : |fp (↑a) (rho d y)| ≤ C
  have t : |y k/rho d y|≤1 := by rw [abs_div,abs_of_pos r,div_le_one r];/-> ⊢ |y.ofLp k| ≤ rho d y -/ exact (PiLp.norm_apply_le y k).trans l
  simp only [G,G',Real.norm_eq_abs];generalize y k/rho d y=v at *
  --> v : ℝ;  t : |v| ≤ 1
  --> ⊢ |(fp (↑a) (rho d y) * v ^ 2 + ff (↑a) (rho d y) * (1 - v ^ 2) * (rho d y)⁻¹) * u x + ff (↑a) (rho d y) * v * (fderiv ℝ u x) (dir i k)| ≤ C * (|u x| + |u x| * ‖y‖⁻¹ + |(fderiv ℝ u x) (dir i k)|)
  have t2 : |1-v^2|≤1 := by rw [abs_le] at *;/-> b1 : -C ≤ ff (↑a) (rho d y) ∧ ff (↑a) (rho d y) ≤ C;  b2 : -C ≤ fp (↑a) (rho d y) ∧ fp (↑a) (rho d y) ≤ C;  t : -1 ≤ v ∧ v ≤ 1  ⊢ -1 ≤ 1 - v ^ 2 ∧ 1 - v ^ 2 ≤ 1 -/ constructor <;> nlinarith only [t.1,t.2,sq_nonneg v]
  grw [abs_add_le,abs_mul,abs_add_le]
  --> ⊢ (|fp (↑a) (rho d y) * v ^ 2| + |…|) * |u x| + |…| ≤ …
  simp only [abs_mul,abs_pow,abs_inv,abs_of_pos r]
  --> ⊢ (|fp (↑a) (rho d y)| * |v| ^ 2 + |ff (↑a) (rho d y)| * |1 - v ^ 2| * (rho d y)⁻¹) * |u x| + |ff (↑a) (rho d y)| * |v| * |(fderiv ℝ u x) (dir i k)| ≤ …
  calc _ ≤ (C*1^2+C*1*‖y‖⁻¹)*|u x|+C*1*|fderiv ℝ u x (dir i k)| := by gcongr
       _ = _ := by ring
 refine ⟨iw.mono' (m 0) (bd 0 le_rfl),?_⟩
 --> ⊢ ∫ (x : Cf), … x = 0
 have ep : ∀ᶠ d : ℝ in 𝓝[>] 0,0<d := self_mem_nhdsWithin
 refine tendsto_nhds_unique (tendsto_integral_filter_of_dominated_convergence w (.of_forall m) (ep.mono fun d h => bd d h.le) iw ?_) (tendsto_const_nhds.congr' (ep.mono fun d h => (z d h).symm))
 --> ⊢ ∀ᵐ (a_1 : Cf), Tendsto (fun n => f n a_1) (𝓝[>] 0) (𝓝 (G' (↑a) k 0 (a_1 i - XX a) * u a_1 + G (↑a) k 0 (a_1 i - XX a) * (fderiv ℝ u a_1) (dir i k)))
 filter_upwards [aen i (XX a)] with x n
 --> x : Cf;  n : x i ≠ XX a
 --> ⊢ Tendsto (fun n => f n x) (𝓝[>] 0) (𝓝 (G' (↑a) k 0 (x i - XX a) * u x + G (↑a) k 0 (x i - XX a) * (fderiv ℝ u x) (dir i k)))
 have p := norm_sub_pos_iff.2 n
 --> p : 0 < ‖x i - XX a‖
 have : ContinuousAt (fun d => f d x) 0 := by simp only [f,G,G',rho];/-> ⊢ ContinuousAt (fun d => (fp ↑a √(‖x i - XX a‖ ^ 2 + d) * ((x i - XX a).ofLp k / √(‖x i - XX a‖ ^ 2 + d)) ^ 2 + ff ↑a √(‖x i - XX a‖ ^ 2 + d) * (1 - ((x i - XX a).ofLp k / √(‖x i - XX a‖ ^ 2 + d)) ^ 2) * (√(‖x i - XX a‖ ^ 2 + d))⁻¹) * u x + ff ↑a √(‖x i - XX a‖ ^ 2 + d) * ((x i - XX a).ofLp k / √(‖x i - XX a‖ ^ 2 + d)) * (fderiv ℝ u x) (dir i k)) 0 -/ fun_prop (disch:=positivity)
 exact this.tendsto.mono_left nhdsWithin_le_nhds
lemma bin (e : ℕ → ℝ) (r) (h : e 0≤ r) (n) : ∃ i≤ n,e i≤ r ∧ ∀ j≤ n,i<j → r<e j := by
 classical
 exact ⟨Nat.findGreatest (e ·≤ r) n,Nat.findGreatest_le _,Nat.findGreatest_spec (P:=(e ·≤ r)) n.zero_le h,fun j a b => not_le.1 (Nat.findGreatest_is_greatest b a)⟩
lemma btw (c : ℝ) {l r h : ℝ} (a : l≤ r) (b : r≤ h) : min (c*l) (c*h)≤ c*r ∧ c*r≤ max (c*l) (c*h) := by
 rw [min_le_iff,le_max_iff]
 rcases le_total 0 c with k|k
 · exact ⟨.inl (by nlinarith),.inr (by nlinarith)⟩
 · exact ⟨.inr (by nlinarith),.inl (by nlinarith)⟩
def U (a r) := (ff a r-Z a)/r+fp a r/2-ff a r^2/2+Phi a r
lemma rad (F : Facts) (a : Fin 9) {i r} (p : 0<r) (n : i≤67) (l : ed i≤ r) (h : i<67 → r<ed (i+1)) : L a i≤U a r := by
 have sp (k) (m : k∈range 6) := add_pos F.1.1 (F.1.2.1 k (mem_range.1 m))
 --> sp : ∀ k ∈ range 6, 0 < s0 + sg k
 have qp (k) (m : k∈range 6) := F.1.2.2 a a.2 k (mem_range.1 m)
 --> qp : ∀ k ∈ range 6, 0 ≤ q (↑a) k
 rcases n.eq_or_lt with rfl|n
 --> n : 67 ≤ 67;  l : ed 67 ≤ r;  h : 67 < 67 → r < ed (67 + 1)  ⊢ L (↑a) 67 ≤ U (↑a) r
 · obtain ⟨x,y,z⟩ := F.2.2.1.2.2 a a.2
   --> x : R ↑a ≤ ed 67;  y : L (↑a) 67 ≤ 0;  z : L (↑a) 67 * ed 67 ≤ -Z ↑a
   have : 0≤Phi a r := sum_nonneg fun k m => mul_nonneg (qp k m) (Bp (sp k m) _).le
   have : L a 67≤(0-Z a)/r := by rw [le_div_iff₀ p];/-> ⊢ L (↑a) 67 * r ≤ 0 - Z ↑a -/ nlinarith
   simp only [U,fz F a (x.trans l)];/-> ⊢ L (↑a) 67 ≤ (0 - Z ↑a) / r + 0 / 2 - 0 ^ 2 / 2 + Phi (↑a) r -/ linarith
 --> n : i < 67
 have np := (F.2.2.1.2.1 i (by omega)).2
 --> np : 0 < ns i
 obtain ⟨j,jn,lo,hi⟩ := bin (pt i) r (by simpa [pt]) (ns i)
 --> j : ℕ;  jn : j ≤ ns i;  lo : pt i j ≤ r;  hi : ∀ j_1 ≤ ns i, j < j_1 → r < pt i j_1
 have jl : j<ns i := jn.lt_of_ne (by rintro rfl;simp [pt,np.ne'] at lo;/-> jn : ns i ≤ ns i;  hi : ∀ j ≤ ns i, ns i < j → r < pt i j;  lo : ed (i + 1) ≤ r  ⊢ False -/ linarith [h n])
 replace hi := (hi (j+1) jl (by omega)).le
 --> hi : r ≤ pt i (j + 1)
 have c := F.2.2.2.1 a a.2 i n j jl
 --> c : 0 ≤ cell (↑a) i (pt i j) (pt i (j + 1))
 generalize pt i j=x at *;generalize pt i (j+1)=y at *
 --> x : ℝ;  lo : x ≤ r;  y : ℝ;  hi : r ≤ y;  c : 0 ≤ cell (↑a) i x y
 have m1 (k) {x y} (h : x≤ y) : mm a k y≤ mm a k x := by unfold mm;/-> ⊢ max (kn (↑a) k - y) 0 ≤ max (kn (↑a) k - x) 0 -/ gcongr
 have m2 (k) {x y} (h : x≤ y) : mm a k y^2≤ mm a k x^2 := pow_le_pow_left₀ (le_max_right _ _) (m1 k h) 2
 have f1 : flo a x y≤ ff a r := sum_le_sum fun k _ => (btw _ (m2 k hi) (m2 k lo)).1
 have f2 : ff a r≤ fhi a x y := sum_le_sum fun k _ => (btw _ (m2 k hi) (m2 k lo)).2
 have f3 : ∑ k∈range 16,co a k*mm a k r≤ dhi a x y := sum_le_sum fun k _ => (btw _ (m1 k hi) (m1 k lo)).2
 have f4 : Phi a y≤Phi a r := sum_le_sum fun k m => mul_le_mul_of_nonneg_left (Bm (sp k m) (by gcongr)) (qp k m)
 have f5 : ff a r^2≤ max (flo a x y^2) (fhi a x y^2) := by
  rcases le_total 0 (ff a r) with k|k
  --> k : 0 ≤ ff (↑a) r
  · exact le_max_of_le_right (by gcongr)
  --> k : ff (↑a) r ≤ 0
  · exact le_max_of_le_left (by nlinarith only [k,f1])
 unfold cell ml at c
 --> c : 0 ≤ flo (↑a) x y - Z ↑a + min ((Phi (↑a) y - dhi (↑a) x y - max (flo (↑a) x y ^ 2) (fhi (↑a) x y ^ 2) / 2 - L (↑a) i) * x) ((Phi (↑a) y - dhi (↑a) x y - max (flo (↑a) x y ^ 2) (fhi (↑a) x y ^ 2) / 2 - L (↑a) i) * y)
 set w := Phi a y-dhi a x y-max (flo a x y^2) (fhi a x y^2)/2-L a i with e
 have : -w≤(ff a r-Z a)/r := by rw [le_div_iff₀ p];/-> ⊢ -w * r ≤ ff (↑a) r - Z ↑a -/ linarith [(btw w lo hi).1]
 unfold U fp;/-> ⊢ L (↑a) i ≤ (ff (↑a) r - Z ↑a) / r + (-2 * ∑ k ∈ range 16, co (↑a) k * mm (↑a) k r) / 2 - ff (↑a) r ^ 2 / 2 + Phi (↑a) r -/ linarith
lemma tri (y : Space) (a b : Fin 9) : ds a b≤‖y-XX a‖+‖y-XX b‖ := by simpa only [dse,dist_eq_norm] using dist_triangle_left (XX a) (XX b) y
lemma glob (F : Facts) (y) (n : ∀ a,y≠XX a) : mu≤∑ a : Fin 9,U a ‖y-XX a‖ := by
 choose I b l h using fun a => bin ed ‖y-XX a‖ (by rw [F.2.2.1.1];positivity) 67
 --> I : Fin 9 → ℕ;  b : ∀ (a : Fin 9), I a ≤ 67;  l : ∀ (a : Fin 9), ed (I a) ≤ ‖y - XX a‖
 --> h : ∀ (a : Fin 9), ∀ j ≤ 67, I a < j → ‖y - XX a‖ < ed j
 have hh (a) (k : I a<67) := h a (I a+1) k (by omega)
 --> hh : ∀ (a : Fin 9), I a < 67 → ‖y - XX a‖ < ed (I a + 1)
 obtain ⟨a,m⟩ := Finite.exists_min I
 --> a : Fin 9;  m : ∀ (x : Fin 9), I a ≤ I x
 refine (F.2.2.2.2.2.1 a a.2 (I a) (Nat.lt_succ_of_le (b a))).trans ?_
 --> ⊢ ∑ b ∈ range 9, tt (↑a) (I a) b ≤ ∑ a, U ↑a ‖y - XX a‖
 rw [sum_range];refine sum_le_sum fun c _ => le_trans ?_ (rad F c (norm_sub_pos_iff.2 (n c)) (b c) (l c) (hh c))
 --> c : Fin 9;  x✝ : c ∈ univ  ⊢ tt (↑a) (I a) ↑c ≤ L (↑c) (I c)
 rcases F.2.2.2.2.1 a a.2 (I a) (Nat.lt_succ_of_le (b a)) c c.2 (I c) (Nat.lt_succ_of_le (b c)) with k|k|k|k|k
 --> k : I c < I a
 · exact absurd (m c) k.not_ge
 --> k : ↑a = ↑c ∧ I a ≠ I c
 · exact absurd (congrArg I (Fin.ext k.1)) k.2
 --> k : I a < 67 ∧ I a + 1 < I c ∧ ds ↑a ↑c + ed (I a + 1) < ed (I c)
 · linarith [k.2.2,hh a k.1,l c,dse a c,norm_sub_le_norm_sub_add_norm_sub y (XX a) (XX c)]
 --> k : I c < 67 ∧ ed (I a + 1) + ed (I c + 1) < ds ↑a ↑c
 · linarith [k.2,hh c k.1,hh a ((m c).trans_lt k.1),tri y a c]
 --> k : tt (↑a) (I a) ↑c ≤ L (↑c) (I c)
 · exact k
lemma loc (F : Facts) (y) (n : ∀ a,y≠XX a) : mu≤(∑ k,((∑ a : Fin 9,G' a k 0 (y-XX a))-(∑ a : Fin 9,G a k 0 (y-XX a))^2))/2-(∑ a : Fin 9,Z a*‖y-XX a‖⁻¹)+∑ a : Fin 9,Phi a ‖y-XX a‖ := by
 have e (k) : (∑ a : Fin 9,G a k 0 (y-XX a))^2=∑ a : Fin 9,G a k 0 (y-XX a)^2 := by
  simp only [sq,sum_mul_sum];refine sum_congr rfl fun a _ => Fintype.sum_eq_single a fun b h => ?_
  --> a : Fin 9;  x✝ : a ∈ univ;  b : Fin 9;  h : b ≠ a
  --> ⊢ G (↑a) k 0 (y - XX a) * G (↑b) k 0 (y - XX b) = 0
  have := (F.2.1.2 a a.2 b b.2).resolve_left (by omega)
  --> this : R ↑a + R ↑b ≤ ds ↑a ↑b
  by_cases l : R a≤‖y-XX a‖
  --> l : R ↑a ≤ ‖y - XX a‖
  · simp [G,rho,fz F a l]
  --> l : ¬R ↑a ≤ ‖y - XX a‖
  · simp [G,rho,fz F b (r:=‖y-XX b‖) (by linarith [tri y a b])]
 simp only [e,←sum_sub_distrib];rw [sum_comm,sum_div,←sum_sub_distrib,←sum_add_distrib]
 --> ⊢ mu ≤ ∑ x, ((∑ x_1, (G' (↑x) x_1 0 (y - XX x) - G (↑x) x_1 0 (y - XX x) ^ 2)) / 2 - Z ↑x * ‖y - XX x‖⁻¹ + Phi ↑x ‖y - XX x‖)
 refine (glob F y n).trans (sum_le_sum fun a _ => le_of_eq ?_)
 --> a : Fin 9;  x✝ : a ∈ univ
 --> ⊢ U ↑a ‖y - XX a‖ = (∑ x, (G' (↑a) x 0 (y - XX a) - G (↑a) x 0 (y - XX a) ^ 2)) / 2 - Z ↑a * ‖y - XX a‖⁻¹ + Phi ↑a ‖y - XX a‖
 have p := norm_sub_pos_iff.2 (n a)
 --> p : 0 < ‖y - XX a‖
 generalize y-XX a=z at *
 --> z : Space;  p : 0 < ‖z‖
 --> ⊢ U ↑a ‖z‖ = (∑ x, (G' (↑a) x 0 z - G (↑a) x 0 z ^ 2)) / 2 - Z ↑a * ‖z‖⁻¹ + Phi ↑a ‖z‖
 have : ∑ k,(z k/‖z‖)^2=1 := by simp only [div_pow,←sum_div,←nq];/-> ⊢ ‖z‖ ^ 2 / ‖z‖ ^ 2 = 1 -/ field_simp
 simp only [U,G,G',rho,add_zero,Real.sqrt_sq p.le,Fin.sum_univ_three] at this ⊢
 --> this : (z.ofLp 0 / ‖z‖) ^ 2 + (z.ofLp 1 / ‖z‖) ^ 2 + (z.ofLp 2 / ‖z‖) ^ 2 = 1  ⊢ (long)
 linear_combination -(fp a ‖z‖-ff a ‖z‖/‖z‖-ff a ‖z‖^2)/2*this
lemma pd {ι : Type} [Fintype ι] (c s : ι → ℝ) (A : ι → Space) (h : ∀ i,0<s i) : 0≤∑ i,∑ j,c i*c j*B (s i+s j) (‖A i-A j‖^2) := by
 refine (Ju fun i => Ju fun j => (KB (add_pos (h i) (h j)) (A j) (A i)).mul (c i*c j)).pos (vpp.mono fun t p => ?_)
 --> t : ℝ;  p : 0 < t  ⊢ 0 ≤ ∑ i, ∑ i_1, c i * c i_1 * (Real.pi * H (s i + s i_1 + t) (A i_1) (A i))
 have k (i) := add_pos (h i) (half_pos p)
 --> k : ∀ (i : ι), 0 < s i + t / 2
 refine J.pos (μ:=volume) (f:=fun x => Real.pi*(∑ i,c i*H (s i+t/2) (A i) x)^2) ?_ (.of_forall fun x => by positivity)
 --> ⊢ J volume (fun x => Real.pi * (∑ i, c i * H (s i + t / 2) (A i) x) ^ 2) (∑ i, …)
 refine (Ju fun i => Ju fun j => (HH (k i) (k j) (A i) (A j)).mul (c i*c j*Real.pi)).to (fun x => ?_) ?_
 --> x : Space
 --> ⊢ ∑ i, ∑ i_1, c i * c i_1 * Real.pi * (H (s i + t / 2) (A i) x * H (s i_1 + t / 2) (A i_1) x) = …
 · rw [sq,sum_mul_sum];simp only [mul_sum];congr! 2;/-> x✝¹ : ι;  a✝¹ : x✝¹ ∈ univ;  x✝ : ι;  a✝ : x✝ ∈ univ  ⊢ c x✝¹ * c x✝ * Real.pi * (H (s x✝¹ + t / 2) (A x✝¹) x * H (s x✝ + t / 2) (A x✝) x) = Real.pi * (c x✝¹ * H (s x✝¹ + t / 2) (A x✝¹) x * (c x✝ * H (s x✝ + t / 2) (A x✝) x)) -/ ring
 --> ⊢ ∑ i, ∑ i_1, c i * c i_1 * Real.pi * H (s i + t / 2 + (s i_1 + t / 2)) (A i_1) (A i) = ∑ i, …
 · congr! 2;/-> x✝¹ : ι;  a✝¹ : x✝¹ ∈ univ;  x✝ : ι;  a✝ : x✝ ∈ univ  ⊢ c x✝¹ * c x✝ * Real.pi * H (s x✝¹ + t / 2 + (s x✝ + t / 2)) (A x✝) (A x✝¹) = c x✝¹ * c x✝ * (Real.pi * H (s x✝¹ + s x✝ + t) (A x✝) (A x✝¹)) -/ ring_nf
lemma ons (F : Facts) (x : Cf) (n : ∀ i j,i≠j → x i≠x j) : -472.6301≤32*mu+Ve x/2+nr-∑ i,∑ a : Fin 9,Phi a ‖x i-XX a‖ := by
 have p := pd (ι:=Fin 32⊕(Fin 9×Fin 6)) (Sum.elim (fun _ => -1) fun a => q a.1 a.2) (Sum.elim (fun _ => s0) fun a => sg a.2) (Sum.elim x fun a => XX a.1) (by rintro (i|a);exact F.1.1;/-> a : Fin 9 × Fin 6  ⊢ 0 < Sum.elim (fun x => s0) (fun a => sg ↑a.2) (Sum.inr a) -/ exact F.1.2.1 _ a.2.2)
 --> p : 0 ≤ ∑ i, ∑ j, Sum.elim (fun x => -1) (fun a => q ↑a.1 ↑a.2) i * Sum.elim (fun x => -1) (fun a => q ↑a.1 ↑a.2) j * B (Sum.elim (fun x => s0) (fun a => sg ↑a.2) i + Sum.elim (fun x => s0) (fun a => sg ↑a.2) j) (‖Sum.elim x (fun a => XX a.1) i - Sum.elim x (fun a => XX a.1) j‖ ^ 2)
 simp only [Fintype.sum_sum_type,Sum.elim_inl,Sum.elim_inr,sum_add_distrib] at p
 --> p : 0 ≤ ∑ a₁, ∑ a₁_1, -1 * -1 * B (s0 + s0) (‖x a₁ - x a₁_1‖ ^ 2) + ∑ a₂, ∑ a₁, q ↑a₂.1 ↑a₂.2 * -1 * B (sg ↑a₂.2 + s0) (‖XX a₂.1 - x a₁‖ ^ 2) + (∑ a₁, ∑ a₂, -1 * q ↑a₂.1 ↑a₂.2 * B (s0 + sg ↑a₂.2) (‖x a₁ - XX a₂.1‖ ^ 2) + ∑ a₂, ∑ a₂_1, q ↑a₂.1 ↑a₂.2 * q ↑a₂_1.1 ↑a₂_1.2 * B (sg ↑a₂.2 + sg ↑a₂_1.2) (‖XX a₂.1 - XX a₂_1.1‖ ^ 2))
 rw [sum_comm (s:=(univ : Finset (Fin 9×Fin 6))) (t:=(univ : Finset (Fin 32)))] at p
 --> p : 0 ≤ … + ∑ y, ∑ x_1, q ↑x_1.1 ↑x_1.2 * -1 * B (sg ↑x_1.2 + s0) (‖XX x_1.1 - x y‖ ^ 2) + …
 simp only [Fintype.sum_prod_type,neg_mul,mul_neg,one_mul,mul_one,neg_neg,sum_neg_distrib,add_comm (sg _) s0,norm_sub_rev (XX _) (x _)] at p
 --> p : 0 ≤ ∑ x_1, ∑ x_2, B (s0 + s0) (‖x x_1 - x x_2‖ ^ 2) + -∑ x_1, ∑ x_2, ∑ x_3, q ↑x_2 ↑x_3 * B (s0 + sg ↑x_3) (‖x x_1 - XX x_2‖ ^ 2) + (-∑ x_1, ∑ x_2, ∑ x_3, q ↑x_2 ↑x_3 * B (s0 + sg ↑x_3) (‖x x_1 - XX x_2‖ ^ 2) + ∑ x, ∑ x_1, ∑ x_2, ∑ x_3, q ↑x ↑x_1 * q ↑x_2 ↑x_3 * B (sg ↑x_1 + sg ↑x_3) (‖XX x - XX x_2‖ ^ 2))
 have b (i j) : B (s0+s0) (‖x i-x j‖^2)≤‖x i-x j‖⁻¹+if i=j then B (s0+s0) 0 else 0 := by
  by_cases h : i=j
  --> h : i = j
  · simp [h]
  --> h : ¬i = j
  have s := add_pos F.1.1 F.1.1
  --> s : 0 < s0 + s0
  rw [if_neg h,add_zero,←(KB s _ _).2,←(K0 (n i j h)).2,subs s.le,subs le_rfl]
  --> ⊢ 2 / √Real.pi * ∫ (u : ℝ) in {u | 0 < u ∧ (s0 + s0) * u ^ 2 < 1}, Real.exp (-‖x i - x j‖ ^ 2 * u ^ 2) ≤ 2 / √Real.pi * ∫ (u : ℝ) in {u | 0 < u ∧ 0 * u ^ 2 < 1}, Real.exp (-‖x i - x j‖ ^ 2 * u ^ 2)
  refine mul_le_mul_of_nonneg_left (setIntegral_mono_set (integrable_exp_neg_mul_sq (pow_pos (norm_sub_pos_iff.2 (n i j h)) 2)).integrableOn (.of_forall fun _ => (Real.exp_pos _).le) (.of_forall fun u k => ⟨k.1,by simp⟩)) (by positivity)
 have c := sum_le_sum (s:=univ) fun i _ => sum_le_sum (s:=univ) fun j _ => b i j
 --> c : ∑ i, ∑ i_1, B (s0 + s0) (‖x i - x i_1‖ ^ 2) ≤ ∑ i, ∑ i_1, (‖x i - x i_1‖⁻¹ + if i = i_1 then B (s0 + s0) 0 else 0)
 simp [sum_add_distrib] at c
 --> c : ∑ i, ∑ i_1, B (s0 + s0) (‖x i - x i_1‖ ^ 2) ≤ ∑ x_1, ∑ x_2, ‖x x_1 - x x_2‖⁻¹ + 32 * B (s0 + s0) 0
 have f := F.2.2.2.2.2.2.1
 --> f : -472.6301 ≤ 32 * mu - (∑ a ∈ range 9, ∑ k ∈ range 6, ∑ b ∈ range 9, ∑ l ∈ range 6, q a k * q b l * B (sg k + sg l) (dd a b)) / 2 - 16 * B (s0 + s0) 0 + nr
 simp only [sum_range,dde,Phi,Ve] at f ⊢
 --> f : -472.6301 ≤ 32 * mu - (∑ x, ∑ x_1, ∑ x_2, ∑ x_3, q ↑x ↑x_1 * q ↑x_2 ↑x_3 * B (sg ↑x_1 + sg ↑x_3) (‖XX x - XX x_2‖ ^ 2)) / 2 - 16 * B (s0 + s0) 0 + nr
 --> ⊢ -472.6301 ≤ 32 * mu + (∑ i, ∑ j, ‖x i - x j‖⁻¹) / 2 + nr - ∑ x_1, ∑ a, ∑ i, q ↑a ↑i * B (s0 + sg ↑i) (‖x x_1 - XX a‖ ^ 2)
 linarith
lemma aed (i j : Fin 32) : ∀ᵐ x : Cf,i≠j → x i≠x j := by
 by_cases h : i=j
 --> h : i = j
 · simp [h]
 --> h : ¬i = j
 have := Measure.addHaar_submodule (volume : Measure Cf) (LinearMap.eqLocus (LinearMap.proj i : Cf →ₗ[ℝ] Space) (LinearMap.proj j)) (fun e => by
  --> e : (LinearMap.proj i).eqLocus (LinearMap.proj j) = ⊤  ⊢ False
  have := Submodule.eq_top_iff'.1 e (dir j 0)
  --> this : dir j 0 ∈ (LinearMap.proj i).eqLocus (LinearMap.proj j)
  simp [dir,h] at this
  --> this : 0 = EuclideanSpace.single 0 1
  simpa using congrArg (fun y : Space => y 0) this)
 --> this : volume ↑((LinearMap.proj i).eqLocus (LinearMap.proj j)) = 0
 exact (measure_eq_zero_iff_ae_notMem.1 this).mono fun x k _ => k
lemma lower (F : Facts) (u) (h : Mol.IsState u) : -472.6301≤Mol.energy u := by
 obtain ⟨c,s,-,n⟩ := h
 --> c : ContDiff ℝ (↑⊤) u;  s : HasCompactSupport u;  n : ∫ (x : Fin 32 → Space), u x ^ 2 = 1
 have sq' {v : Cf → ℝ} (s : HasCompactSupport v) : HasCompactSupport fun x => v x^2 := s.comp_left (g:=fun t : ℝ => t^2) (by simp)
 have c2 := c.pow 2
 --> c2 : ContDiff ℝ ↑⊤ fun x => u x ^ 2
 have N := Jn n one_ne_zero
 --> N : J volume (fun x => u x ^ 2) 1
 have I {f : Cf → ℝ} (h : Integrable f) : J volume f (∫ x,f x) := ⟨h,rfl⟩
 have ie (i j) : Integrable fun x : Cf => u x^2*‖x i-x j‖⁻¹ := by
  by_cases h : j=i
  --> h : j = i
  · simp [h]
  --> h : ¬j = i
  exact iE c2.continuous (sq' s) h
 have v : Integrable fun x => Mol.potential x*u x^2 := by
  refine (((((Ju fun i => Ju fun j => I (ie i j)).mul (1/2)).sub (Ju fun i => Ju fun a : Fin 9 => (I (iV c2.continuous (sq' s) i (XX a))).mul (Z a))).add (N.mul nr)).to (fun x => ?_) rfl).1
  --> x : Cf
  --> ⊢ 1 / 2 * ∑ i, ∑ i_1, u x ^ 2 * ‖x i - x i_1‖⁻¹ - ∑ i, ∑ i_1, Z ↑i_1 * (u x ^ 2 * ‖x i - XX i_1‖⁻¹) + nr * u x ^ 2 = Mol.potential x * u x ^ 2
  simp only [pot,Ve,mul_left_comm (Z _),←mul_sum];/-> ⊢ 1 / 2 * (u x ^ 2 * ∑ i, ∑ i_1, ‖x i - x i_1‖⁻¹) - u x ^ 2 * ∑ i, ∑ i_1, Z ↑i_1 * ‖x i - XX i_1‖⁻¹ + nr * u x ^ 2 = ((∑ i, ∑ j, ‖x i - x j‖⁻¹) / 2 - ∑ i, ∑ a, Z ↑a * ‖x i - XX a‖⁻¹ + nr) * u x ^ 2 -/ ring
 have t : Integrable fun x => kinetic Mol.mass u x := by
  simp only [kin]
  --> ⊢ Integrable (fun x => ∑ i, ∑ k, (fderiv ℝ u x) (dir i k) ^ 2 / 2) volume
  exact integrable_finset_sum _ fun i _ => integrable_finset_sum _ fun k _ => ((((c.continuous_fderiv (by simp)).clm_apply continuous_const).pow 2).integrable_of_hasCompactSupport (sq' (s.fderiv_apply ℝ (dir i k)))).div_const 2
 have E : J volume (fun x => kinetic Mol.mass u x+Mol.potential x*u x^2) (Mol.energy u) := ⟨t.add v,rfl⟩
 have := ((E.add ((Ju fun i => Ju fun k => Ju fun a => ibp F c2 (sq' s) i k a).mul (1/2))).add (N.mul 472.6301)).pos (by
  --> ⊢ ∀ᵐ (x : Fin 32 → Space), 0 ≤ kinetic Mol.mass u x + Mol.potential x * u x ^ 2 + 1 / 2 * ∑ i, ∑ i_1, ∑ i_2, (G' (↑i_2) i_1 0 (x i - XX i_2) * u x ^ 2 + G (↑i_2) i_1 0 (x i - XX i_2) * (fderiv ℝ (fun x => u x ^ 2) x) (dir i i_1)) + 472.6301 * u x ^ 2
  filter_upwards [ae_all_iff.2 fun i => ae_all_iff.2 (aed i),ae_all_iff.2 fun i => ae_all_iff.2 fun a => aen i (XX a)] with x d e
  --> x : Fin 32 → Space;  d : ∀ (i i_1 : Fin 32), i ≠ i_1 → x i ≠ x i_1
  --> e : ∀ (i : Fin 32) (i_1 : Fin 9), x i ≠ XX i_1
  have o := mul_le_mul_of_nonneg_right (ons F x d) (sq_nonneg (u x))
  --> o : -472.6301 * u x ^ 2 ≤ (32 * mu + Ve x / 2 + nr - ∑ i, ∑ a, Phi ↑a ‖x i - XX a‖) * u x ^ 2
  have l := mul_le_mul_of_nonneg_right (sum_le_sum (s:=univ) fun i _ => loc F (x i) (e i)) (sq_nonneg (u x))
  --> l : (∑ i, mu) * u x ^ 2 ≤ (∑ i, ((∑ k, (∑ a, G' (↑a) k 0 (x i - XX a) - (∑ a, G (↑a) k 0 (x i - XX a)) ^ 2)) / 2 - ∑ a, Z ↑a * ‖x i - XX a‖⁻¹ + ∑ a, Phi ↑a ‖x i - XX a‖)) * u x ^ 2
  have b (i k) : ((∑ a : Fin 9,G' a k 0 (x i-XX a))-(∑ a : Fin 9,G a k 0 (x i-XX a))^2)*u x^2≤ fderiv ℝ u x (dir i k)^2+∑ a : Fin 9,(G' a k 0 (x i-XX a)*u x^2+G a k 0 (x i-XX a)*fderiv ℝ (fun x => u x^2) x (dir i k)) := by
   rw [((c.differentiable (by simp) x).hasFDerivAt.pow 2).fderiv]
   --> ⊢ … ≤ (fderiv ℝ u x) (dir i k) ^ 2 + ∑ a, (G' (↑a) k 0 (x i - XX a) * u x ^ 2 + G (↑a) k 0 (x i - XX a) * ((2 • u x ^ (2 - 1)) • fderiv ℝ u x) (dir i k))
   simp [sum_add_distrib,←sum_mul]
   --> ⊢ … ≤ (fderiv ℝ u x) (dir i k) ^ 2 + ((∑ a, G' (↑a) k 0 (x i - XX a)) * u x ^ 2 + (∑ a, G (↑a) k 0 (x i - XX a)) * (2 * u x * (fderiv ℝ u x) (dir i k)))
   nlinarith only [sq_nonneg (fderiv ℝ u x (dir i k)+(∑ a : Fin 9,G a k 0 (x i-XX a))*u x)]
  have m := sum_le_sum (s:=univ) fun i _ => sum_le_sum (s:=univ) fun j _ => b i j
  --> m : ∑ i, ∑ i_1, (∑ a, G' (↑a) i_1 0 (x i - XX a) - (∑ a, G (↑a) i_1 0 (x i - XX a)) ^ 2) * u x ^ 2 ≤ ∑ i, ∑ i_1, ((fderiv ℝ u x) (dir i i_1) ^ 2 + ∑ a, (G' (↑a) i_1 0 (x i - XX a) * u x ^ 2 + G (↑a) i_1 0 (x i - XX a) * (fderiv ℝ (fun x => u x ^ 2) x) (dir i i_1)))
  simp only [kin,pot,sum_add_distrib,sum_sub_distrib,←sum_mul,←sum_div,sum_const,card_univ,Fintype.card_fin,nsmul_eq_mul,Nat.cast_ofNat] at l m ⊢
  --> l : 32 * mu * u x ^ 2 ≤ ((∑ x_1, ∑ x_2, ∑ a, G' (↑a) x_2 0 (x x_1 - XX a) - ∑ x_1, ∑ x_2, (∑ a, G (↑a) x_2 0 (x x_1 - XX a)) ^ 2) / 2 - ∑ x_1, ∑ a, Z ↑a * ‖x x_1 - XX a‖⁻¹ + ∑ x_1, ∑ a, Phi ↑a ‖x x_1 - XX a‖) * u x ^ 2
  --> m : (∑ x_1, ∑ x_2, ∑ a, G' (↑a) x_2 0 (x x_1 - XX a) - ∑ x_1, ∑ x_2, (∑ a, G (↑a) x_2 0 (x x_1 - XX a)) ^ 2) * u x ^ 2 ≤ ∑ x_1, ∑ x_2, (fderiv ℝ u x) (dir x_1 x_2) ^ 2 + ((∑ i, ∑ i_1, ∑ i_2, G' (↑i_2) i_1 0 (x i - XX i_2)) * u x ^ 2 + ∑ x_1, ∑ x_2, (∑ i, G (↑i) x_2 0 (x x_1 - XX i)) * (fderiv ℝ (fun x => u x ^ 2) x) (dir x_1 x_2))
  --> ⊢ 0 ≤ (∑ i, ∑ i_1, (fderiv ℝ u x) (dir i i_1) ^ 2) / 2 + (Ve x / 2 - ∑ i, ∑ a, Z ↑a * ‖x i - XX a‖⁻¹ + nr) * u x ^ 2 + 1 / 2 * ((∑ i, ∑ i_1, ∑ i_2, G' (↑i_2) i_1 0 (x i - XX i_2)) * u x ^ 2 + ∑ x_1, ∑ x_2, (∑ i, G (↑i) x_2 0 (x x_1 - XX i)) * (fderiv ℝ (fun x => u x ^ 2) x) (dir x_1 x_2)) + 472.6301 * u x ^ 2
  linarith)
 --> this : 0 ≤ Mol.energy u + 1 / 2 * ∑ i, ∑ i, ∑ i, 0 + 472.6301 * 1
 simp only [sum_const_zero] at this;/-> this : 0 ≤ Mol.energy u + 1 / 2 * 0 + 472.6301 * 1 -/ linarith
lemma var0 (F : Facts) {u : Cf → ℝ} (c : ContDiff ℝ (⊤:ℕ∞) u) (s : HasCompactSupport u) (p : Pauli 16 u) (n : 0<∫ x,u x^2) : Claim (-472.6301) ∧ quantity≤Mol.energy u/∫ x,u x^2 := by
 obtain ⟨a,e⟩ : ∃ a : ℝ,a^2=(∫ x,u x^2)⁻¹ := ⟨_,Real.sq_sqrt (by positivity)⟩
 have S : Mol.IsState fun x => a*u x := ⟨contDiff_const.mul c,s.mul_left,fun i j h k x => by simp only [p i j h k x,mul_neg],by simp only [mul_pow,integral_const_mul,e,inv_mul_cancel₀ n.ne']⟩
 have b : ∀ z∈Mol.energy '' {u | Mol.IsState u},-472.6301≤ z := by rintro _ ⟨u,h,rfl⟩;/-> c : ContDiff ℝ (↑⊤) u✝;  s : HasCompactSupport u✝;  p : Pauli 16 u✝;  n : 0 < ∫ (x : Cf), u✝ x ^ 2;  e : a ^ 2 = (∫ (x : Cf), u✝ x ^ 2)⁻¹;  S : Mol.IsState fun x => a * u✝ x;  u : (Fin 32 → Space) → ℝ;  h : u ∈ {u | Mol.IsState u}  ⊢ -472.6301 ≤ Mol.energy u -/ exact lower F u h
 refine ⟨le_csInf ⟨_,_,S,rfl⟩ b,csInf_le ⟨_,b⟩ ⟨_,S,?_⟩⟩
 --> ⊢ ((molecule 32 16 nuclei).energy fun x => a * u x) = Mol.energy u / ∫ (x : Cf), u x ^ 2
 rw [div_eq_inv_mul,←e];unfold Particles.energy;rw [←integral_const_mul];congr 1;ext x
 --> x : Fin 32 → Space
 --> ⊢ kinetic (molecule 32 16 nuclei).mass (fun x => a * u x) x + (molecule 32 16 nuclei).potential x * (fun x => a * u x) x ^ 2 = a ^ 2 * (kinetic Mol.mass u x + Mol.potential x * u x ^ 2)
 rw [kin,kin,fderiv_const_mul (c.differentiable (by simp) x)]
 --> ⊢ ∑ i, ∑ k, (a • fderiv ℝ u x) (dir i k) ^ 2 / 2 + … = a ^ 2 * (∑ i, ∑ k, (fderiv ℝ u x) (dir i k) ^ 2 / 2 + Mol.potential x * u x ^ 2)
 simp only [ContinuousLinearMap.smul_apply,smul_eq_mul,mul_pow,mul_div_assoc,←mul_sum];/-> ⊢ a ^ 2 * ∑ i, ∑ i_1, (fderiv ℝ u x) (dir i i_1) ^ 2 / 2 + (molecule 32 16 nuclei).potential x * (a ^ 2 * u x ^ 2) = … -/ ring
lemma var (F : Facts) {u : Cf → ℝ} (c : ContDiff ℝ (⊤:ℕ∞) u) (p : Pauli 16 u) {n v} {t : Fin 32 → Fin 3 → ℝ} (np : 0<n) (N : J volume (fun x => u x^2) n) (V : J volume (fun x => Mol.potential x*u x^2) v) (T : ∀ i k,J volume (fun x => fderiv ℝ u x (dir i k)^2) (t i k)) : Claim (-472.6301) ∧ quantity≤((∑ i,∑ k,t i k)/2+v)/n := by
 let b : ContDiffBump (0:Space) := ⟨1,2,one_pos,one_lt_two⟩
 obtain ⟨w,wc,ws,w0,wp⟩ : ∃ w : Cf → ℝ,ContDiff ℝ (⊤:ℕ∞) w ∧ HasCompactSupport w ∧ w 0=1 ∧ ∀ x (e : Equiv.Perm (Fin 32)),w (x∘e)=w x := by
  refine ⟨fun x => ∏ i,b (x i),contDiff_prod fun i _ => b.contDiff.comp (by fun_prop),?_,prod_eq_one fun i _ => b.one_of_mem_closedBall (by simp [b]),fun x e => Equiv.prod_comp e fun i => b (x i)⟩
  --> ⊢ HasCompactSupport fun x => ∏ i, ↑b (x i)
  refine .intro (isCompact_univ_pi fun _ => b.hasCompactSupport) fun x h => ?_
  --> x : Cf;  h : x ∉ Set.univ.pi fun x => tsupport ↑b  ⊢ ∏ i, ↑b (x i) = 0
  obtain ⟨i,h⟩ := not_forall.1 (mt Set.mem_univ_pi.2 h)
  --> i : Fin 32;  h : x i ∉ tsupport ↑b
  exact prod_eq_zero (mem_univ i) (image_eq_zero_of_notMem_tsupport h)
 have w1 := wc.continuous
 --> w1 : Continuous w
 have w2 := wc.continuous_fderiv (by simp)
 --> w2 : Continuous (fderiv ℝ w)
 have u1 := c.continuous
 --> u1 : Continuous u
 have u2 := c.continuous_fderiv (by simp)
 --> u2 : Continuous (fderiv ℝ u)
 let l := 𝓝[>] (0:ℝ)
 have ep : ∀ᶠ d in l,0<d ∧ d<1 := Ioo_mem_nhdsGT one_pos
 have D (f : ℝ → Cf → ℝ) (g : Cf → ℝ) (ig : Integrable g (volume : Measure Cf)) (m : ∀ d,AEStronglyMeasurable (f d) volume) (c : ∀ x,Continuous (f · x)) (b : ∀ d,0<d ∧ d<1 → ∀ x,‖f d x‖≤ g x) : (∀ᶠ d in l,Integrable (f d)) ∧ Tendsto (fun d => ∫ x,f d x) l (𝓝 (∫ x,f 0 x)) :=
  ⟨ep.mono fun d h => ig.mono' (m d) (.of_forall (b d h)),tendsto_integral_filter_of_dominated_convergence g (.of_forall m) (ep.mono fun d h => .of_forall (b d h)) ig (.of_forall fun x => ((c x).tendsto 0).mono_left nhdsWithin_le_nhds)⟩
 obtain ⟨C,hC⟩ := w1.bounded_above_of_compact_support ws
 --> C : ℝ;  hC : ∀ (x : Cf), ‖w x‖ ≤ C
 have D1 {f : Cf → ℝ} (h : Integrable f (volume : Measure Cf)) := D (fun d x => w (d•x)^2*f x) (fun x => C^2*‖f x‖) (by have z := h.norm.const_mul (C^2); exact z) (fun d => by have z : Continuous (fun x : Cf => w (d•x)^2) := (by fun_prop); exact z.aestronglyMeasurable.mul h.1) (by intro x;fun_prop) (fun d _ x => by rw [norm_mul,norm_pow];/-> f : Cf → ℝ;  h : Integrable f volume;  d : ℝ;  x✝ : 0 < d ∧ d < 1;  x : Cf  ⊢ ‖w (d • x)‖ ^ 2 * ‖f x‖ ≤ C ^ 2 * ‖f x‖ -/ exact mul_le_mul_of_nonneg_right (pow_le_pow_left₀ (norm_nonneg _) (hC _) 2) (norm_nonneg _))
 --> D1 : ∀ {f : Cf → ℝ}, Integrable f volume → (∀ᶠ (d : ℝ) in l, Integrable (fun x => w (d • x) ^ 2 * f x) volume) ∧ Tendsto (fun d => ∫ (x : Cf), w (d • x) ^ 2 * f x) l (𝓝 (∫ (x : Cf), w (0 • x) ^ 2 * f x))
 choose K hK using fun i k => (w2.clm_apply (continuous_const (y:=dir i k))).bounded_above_of_compact_support (ws.fderiv_apply ℝ _)
 --> K : Fin 32 → Fin 3 → ℝ;  hK : ∀ (i : Fin 32) (k : Fin 3) (x : Cf), ‖(fderiv ℝ w x) (dir i k)‖ ≤ K i k
 let g (i k) (d:ℝ) (x:Cf) := (w (d•x)*fderiv ℝ u x (dir i k)+u x*(d*fderiv ℝ w (d•x) (dir i k)))^2
 have D2 (i k) := D (g i k) (fun x => 2*(C^2*fderiv ℝ u x (dir i k)^2+u x^2*(1*K i k)^2)) ((((T i k).1.const_mul _).add (N.1.mul_const _)).const_mul 2) (fun d => Continuous.aestronglyMeasurable (by unfold g;fun_prop)) (by intro x;unfold g;fun_prop) (fun d h x => by
  --> i : Fin 32;  k : Fin 3;  d : ℝ;  h : 0 < d ∧ d < 1;  x : Cf
  --> ⊢ ‖g i k d x‖ ≤ 2 * (C ^ 2 * (fderiv ℝ u x) (dir i k) ^ 2 + u x ^ 2 * (1 * K i k) ^ 2)
  rw [Real.norm_of_nonneg (sq_nonneg _)];refine add_sq_le.trans ?_
  --> ⊢ 2 * ((w (d • x) * (fderiv ℝ u x) (dir i k)) ^ 2 + (u x * (d * (fderiv ℝ w (d • x)) (dir i k))) ^ 2) ≤ …
  have Q {a b : ℝ} (h : ‖a‖≤ b) : a^2≤ b^2 := sq_le_sq.2 (h.trans (le_abs_self _))
  simp only [mul_pow]
  --> ⊢ 2 * (w (d • x) ^ 2 * (fderiv ℝ u x) (dir i k) ^ 2 + u x ^ 2 * (d ^ 2 * (fderiv ℝ w (d • x)) (dir i k) ^ 2)) ≤ 2 * (… + u x ^ 2 * (1 ^ 2 * K i k ^ 2))
  grw [Q (hC (d•x)),Q (hK i k (d•x)),pow_le_pow_left₀ h.1.le h.2.le 2])
 --> D2 : ∀ (i : Fin 32) (k : Fin 3), (∀ᶠ (d : ℝ) in l, Integrable (g i k d) volume) ∧ Tendsto (fun d => ∫ (x : Cf), g i k d x) l (𝓝 (∫ (x : Cf), g i k 0 x))
 have LN := (D1 N.1).2
 --> LN : Tendsto (fun d => ∫ (x : Cf), w (d • x) ^ 2 * u x ^ 2) l (𝓝 (∫ (x : Cf), w (0 • x) ^ 2 * u x ^ 2))
 have LE := ((tendsto_finset_sum univ fun i _ => tendsto_finset_sum univ fun k _ => (D2 i k).2).div_const 2).add (D1 V.1).2
 --> LE : Tendsto (fun x => (∑ c, ∑ c_1, ∫ (x_1 : Cf), g c c_1 x x_1) / 2 + ∫ (x_1 : Cf), w (x • x_1) ^ 2 * (Mol.potential x_1 * u x_1 ^ 2)) l (𝓝 ((∑ c, ∑ c_1, ∫ (x : Cf), g c c_1 0 x) / 2 + ∫ (x : Cf), w (0 • x) ^ 2 * (Mol.potential x * u x ^ 2)))
 have g0 (i k) : ∫ x,g i k 0 x=t i k := by simpa [g,w0] using (T i k).2
 simp only [zero_smul,w0,one_pow,one_mul,N.2,V.2,g0] at LN LE
 --> LN : Tendsto (fun d => ∫ (x : Cf), w (d • x) ^ 2 * u x ^ 2) l (𝓝 n)
 --> LE : Tendsto … l (𝓝 ((∑ x, ∑ x_1, t x x_1) / 2 + v))
 have ev : ∀ᶠ d in l,Claim (-472.6301) ∧ quantity≤((∑ i,∑ k,∫ x,g i k d x)/2+∫ x,w (d•x)^2*(Mol.potential x*u x^2))/∫ x,w (d•x)^2*u x^2 := by
  filter_upwards [ep,LN.eventually (eventually_gt_nhds np),(D1 V.1).1,eventually_all.2 fun i => eventually_all.2 fun k => (D2 i k).1] with d h n iv it
  --> np : 0 < n✝;  N : J volume (fun x => u x ^ 2) n✝
  --> LN : Tendsto (fun d => ∫ (x : Cf), w (d • x) ^ 2 * u x ^ 2) l (𝓝 n✝);  d : ℝ;  h : 0 < d ∧ d < 1
  --> n : 0 < ∫ (x : Cf), w (d • x) ^ 2 * u x ^ 2
  --> iv : Integrable (fun x => w (d • x) ^ 2 * (Mol.potential x * u x ^ 2)) volume
  --> it : ∀ (i : Fin 32) (i_1 : Fin 3), Integrable (g i i_1 d) volume
  have r := var0 F (u:=fun x => w (d•x)*u x) ((wc.comp (by fun_prop)).mul c) (ws.comp_smul h.1.ne').mul_right (fun i j a b x => by
   --> i j : Fin 32;  a : i ≠ j;  b : ↑i < 16 ↔ ↑j < 16;  x : Fin 32 → Space
   --> ⊢ (fun x => w (d • x) * u x) (x ∘ ⇑(Equiv.swap i j)) = -(fun x => w (d • x) * u x) x
   change w ((d•x)∘Equiv.swap i j)*_=_
   --> ⊢ w ((d • x) ∘ ⇑(Equiv.swap i j)) * u (x ∘ ⇑(Equiv.swap i j)) = -(fun x => w (d • x) * u x) x
   rw [wp,p i j a b,mul_neg]) (by simpa only [mul_pow] using n)
  --> r : Claim (-472.6301) ∧ quantity ≤ (Mol.energy fun x => w (d • x) * u x) / ∫ (x : Cf), (w (d • x) * u x) ^ 2
  refine ⟨r.1,r.2.trans_eq ?_⟩
  --> ⊢ (Mol.energy fun x => w (d • x) * u x) / ∫ (x : Cf), (w (d • x) * u x) ^ 2 = …
  simp only [mul_pow];congr 1
  --> ⊢ (Mol.energy fun x => w (d • x) * u x) = (∑ i, ∑ k, ∫ (x : Cf), g i k d x) / 2 + ∫ (x : Cf), w (d • x) ^ 2 * (Mol.potential x * u x ^ 2)
  refine ((((Ju fun i => Ju fun k => (⟨it i k,rfl⟩ : J volume (g i k d) (∫ x,g i k d x))).mul (1/2)).add ⟨iv,rfl⟩).to (fun x => ?_) (by ring)).2
  --> x : Cf
  --> ⊢ 1 / 2 * ∑ i, ∑ i_1, g i i_1 d x + … = kinetic Mol.mass (fun x => w (d • x) * u x) x + Mol.potential x * (fun x => w (d • x) * u x) x ^ 2
  have e : fderiv ℝ (fun x => w (d•x)*u x) x=_ := (((wc.differentiable (by simp) _).hasFDerivAt.comp x ((hasFDerivAt_id (𝕜:=ℝ) x).const_smul d)).mul (c.differentiable (by simp) x).hasFDerivAt).fderiv
  --> e : fderiv ℝ (fun x => w (d • x) * u x) x = (w ∘ (d • id)) x • fderiv ℝ u x + u x • fderiv ℝ w ((d • id) x) ∘SL (d • ContinuousLinearMap.id ℝ Cf)
  rw [kin,e];simp [g,←sum_div];/-> ⊢ 2⁻¹ * ∑ x_1, ∑ x_2, (w (d • x) * (fderiv ℝ u x) (dir x_1 x_2) + u x * (d * (fderiv ℝ w (d • x)) (dir x_1 x_2))) ^ 2 + … = (∑ i, ∑ i_1, (w (d • x) * (fderiv ℝ u x) (dir i i_1) + u x * (d * (fderiv ℝ w (d • x)) (dir i i_1))) ^ 2) / 2 + Mol.potential x * (w (d • x) * u x) ^ 2 -/ ring
 exact ⟨ev.exists.choose_spec.1,ge_of_tendsto (LE.div LN np.ne') (ev.mono fun _ h => h.2)⟩
abbrev Ba := Fin 95
abbrev El := Fin 32
def YY (a : Ba) : Space := WithLp.toLp 2 fun k => Y a k
def MM (a b : Ba) : Space := WithLp.toLp 2 fun k => M a b k
def ba (a : Ba) := H (sw a) (YY a)
def db (k : Fin 3) (a : Ba) (x : Space) := -2/sw a*(x k-Y a k)*ba a x
lemma swp (F : Facts) (a : Ba) : 0<sw a := F.2.2.2.2.2.2.2.1.1 a a.2
lemma svp (F : Facts) (a b : Ba) : 0<sv a b := by have := swp F a;have := swp F b;unfold sv;/-> this✝ : 0 < sw ↑a;  this : 0 < sw ↑b  ⊢ 0 < sw ↑a * sw ↑b / (sw ↑a + sw ↑b) -/ positivity
lemma bb (F : Facts) (a b x) : ba a x*ba b x=S a b*H (sv a b) (MM a b) x := by
 rw [ba,ba,Hm (swp F a) (swp F b)];congr 1
 --> ⊢ H (sw ↑a + sw ↑b) (YY b) (YY a) = S ↑a ↑b
 simp [He,S,yy,nq,sum_range,YY]
lemma bS (F : Facts) (a b) : J volume (fun x => ba a x*ba b x) (S a b) := ((Hi (svp F a b) _).mul _).to (fun x => (bb F a b x).symm) (mul_one _)
lemma mom {s} (h : 0<s) (a b : ℝ) : J volume (fun x => (x+a)*(x+b)*g1 s x) (s/2+a*b) := by
 have I (n : ℕ) : Integrable fun x => x^n*g1 s x := by
  refine ((integrable_rpow_mul_exp_neg_mul_sq (inv_pos.2 h) (s:=n) (by linarith [n.cast_nonneg (α:=ℝ)])).div_const √(Real.pi*s)).congr (.of_forall fun x => ?_)
  --> x : ℝ  ⊢ (fun x => x ^ ↑n * Real.exp (-s⁻¹ * x ^ 2) / √(Real.pi * s)) x = (fun x => x ^ n * g1 s x) x
  simp only [Real.rpow_natCast,g1];/-> ⊢ x ^ n * Real.exp (-s⁻¹ * x ^ 2) / √(Real.pi * s) = x ^ n * (Real.exp (-x ^ 2 / s) / √(Real.pi * s)) -/ ring_nf
 have i := ((I 2).add ((I 1).const_mul (a+b))).sub ((I 0).const_mul (s/2))
 --> i : Integrable (((fun x => x ^ 2 * g1 s x) + fun x => (a + b) * (x ^ 1 * g1 s x)) - fun x => s / 2 * (x ^ 0 * g1 s x)) volume
 have z := integral_eq_zero_of_hasDerivAt_of_integrable (f:=fun x => -s/2*((x+(a+b))*g1 s x)) (fun x => (((((hasDerivAt_id' x).add_const (a+b)).mul (((hasDerivAt_pow 2 x).neg.div_const s).exp.div_const √(Real.pi*s)))).const_mul (-s/2)).congr_deriv (by simp [g1];field_simp;ring)) i ((((I 1).add ((I 0).const_mul (a+b))).const_mul (-s/2)).congr (.of_forall fun x => by simp only [Pi.add_apply];/-> x : ℝ  ⊢ -s / 2 * (x ^ 1 * g1 s x + (a + b) * (x ^ 0 * g1 s x)) = -s / 2 * ((x + (a + b)) * g1 s x) -/ ring))
 --> z : ∫ (x : ℝ), (((fun x => x ^ 2 * g1 s x) + fun x => (a + b) * (x ^ 1 * g1 s x)) - fun x => s / 2 * (x ^ 0 * g1 s x)) x = 0
 exact (J.add ⟨i,z⟩ ((gi h).mul (s/2+a*b))).to (fun x => by simp only [Pi.add_apply,Pi.sub_apply];ring) (by ring)
lemma bT (F : Facts) (k a b) : J volume (fun x => db k a x*db k b x) (TT a b k) := by
 have (j : Fin 3) : J volume (fun x => (if j=k then (x-Y a k)*(x-Y b k) else 1)*g1 (sv a b) (x-M a b j)) (if j=k then sv a b/2+(M a b k-Y a k)*(M a b k-Y b k) else 1) := by
  by_cases h : j=k
  --> h : j = k
  · simpa [h] using (mom (svp F a b) (M a b k-Y a k) (M a b k-Y b k)).sh (M a b k)
  --> h : ¬j = k
  · simpa [h] using (gi (svp F a b)).sh (M a b j)
 refine ((J3 this).mul (S a b*(4/(sw a*sw b)))).to (fun x => ?_) (by simp [TT])
 --> x : Space
 --> ⊢ S ↑a ↑b * (4 / (sw ↑a * sw ↑b)) * ∏ k_1, (if k_1 = k then (x.ofLp k_1 - Y ↑a ↑k) * (x.ofLp k_1 - Y ↑b ↑k) else 1) * g1 (sv ↑a ↑b) (x.ofLp k_1 - M ↑a ↑b ↑k_1) = db k a x * db k b x
 have e := bb F a b x
 --> e : ba a x * ba b x = S ↑a ↑b * H (sv ↑a ↑b) (MM a b) x
 simp only [prod_mul_distrib,prod_ite_eq',mem_univ,if_true,db,H,MM] at e ⊢
 --> e : ba a x * ba b x = S ↑a ↑b * ∏ k, g1 (sv ↑a ↑b) (x.ofLp k - M ↑a ↑b ↑k)
 --> ⊢ S ↑a ↑b * (4 / (sw ↑a * sw ↑b)) * ((x.ofLp k - Y ↑a ↑k) * (x.ofLp k - Y ↑b ↑k) * ∏ x_1, g1 (sv ↑a ↑b) (x.ofLp x_1 - M ↑a ↑b ↑x_1)) = -2 / sw ↑a * (x.ofLp k - Y ↑a ↑k) * ba a x * (-2 / sw ↑b * (x.ofLp k - Y ↑b ↑k) * ba b x)
 linear_combination -(4/(sw a*sw b))*(x k-Y a k)*(x k-Y b k)*e
def lc (c : ℕ → ℝ) (f : Ba → Space → ℝ) (x) := ∑ a : Ba,c a*f a x
def bil (m : ℕ → ℕ → ℝ) (c d : ℕ → ℝ) := ∑ a : Ba,∑ b : Ba,c a*d b*m a b
lemma Jl {f : Ba → Space → ℝ} {m : ℕ → ℕ → ℝ} (w : Space → ℝ) (h : ∀ a b,J volume (fun x => f a x*f b x*w x) (m a b)) (c d) : J volume (fun x => lc c f x*lc d f x*w x) (bil m c d) := by
 refine (Ju fun a => Ju fun b => (h a b).mul (c a*d b)).to (fun x => ?_) rfl
 --> x : Space  ⊢ ∑ i, ∑ i_1, c ↑i * d ↑i_1 * (f i x * f i_1 x * w x) = lc c f x * lc d f x * w x
 rw [lc,lc,sum_mul_sum];simp only [sum_mul];congr! 2;/-> x✝¹ : Ba;  a✝¹ : x✝¹ ∈ univ;  x✝ : Ba;  a✝ : x✝ ∈ univ  ⊢ c ↑x✝¹ * d ↑x✝ * (f x✝¹ x * f x✝ x * w x) = c ↑x✝¹ * f x✝¹ x * (d ↑x✝ * f x✝ x) * w x -/ ring
lemma Jl1 {f : Ba → Space → ℝ} (m : ℕ → ℕ → ℝ) (h : ∀ a b,J volume (fun x => f a x*f b x) (m a b)) (c d) : J volume (fun x => lc c f x*lc d f x) (bil m c d) := by
 simpa using Jl (f:=f) (m:=m) (fun _ => 1) (by simpa using h) c d
lemma bsym (F : Facts) (c d) : bil S c d=bil S d c := by
 rw [←(Jl1 S (bS F) c d).2,←(Jl1 S (bS F) d c).2];/-> ⊢ ∫ (x : Space), (fun x => lc c ba x * lc d ba x) x = ∫ (x : Space), (fun x => lc d ba x * lc c ba x) x -/ simp only [mul_comm]
lemma gs1 (k i) : GS (k+1) i=if i<k+1 then GS k i else fun c => GS k i c-bil S (GS k i) (GS k k)/bil S (GS k k) (GS k k)*GS k k c := by
 ext c;rw [GS];/-> c : ℕ  ⊢ (if k + 1 = 0 then C0 i c else if i < k + 1 then GS (k + 1 - 1) i c else GS (k + 1 - 1) i c - ((∑ a ∈ range 95, ∑ b ∈ range 95, GS (k + 1 - 1) i a * GS (k + 1 - 1) (k + 1 - 1) b * S a b) / ∑ a ∈ range 95, ∑ b ∈ range 95, GS (k + 1 - 1) (k + 1 - 1) a * GS (k + 1 - 1) (k + 1 - 1) b * S a b) * GS (k + 1 - 1) (k + 1 - 1) c) = (if i < k + 1 then GS k i else …) c -/ simp [bil,sum_range,ite_apply]
lemma gs2 (i k) (h : i≤ k) : GS k i=GS i i := by
 induction k,h using Nat.le_induction with
 --> ⊢ GS i i = GS i i
 | base => rfl
 --> e : GS k i = GS i i  ⊢ GS (k + 1) i = GS i i
 | succ k h e => rw [gs1,if_pos (by omega),e]
lemma nne (i) : nn i=bil S (GS 16 i) (GS 16 i) := by simp only [nn,bil,sum_range]
lemma gs3 (F : Facts) (k) : k≤16 → ∀ i j,j<k → j< i → bil S (GS k i) (GS k j)=0 := by
 induction k with
 --> ⊢ 0 ≤ 16 → ∀ (i j : ℕ), j < 0 → j < i → bil S (GS 0 i) (GS 0 j) = 0
 | zero => simp
 | succ k e =>
  --> e : k ≤ 16 → ∀ (i j : ℕ), j < k → j < i → bil S (GS k i) (GS k j) = 0
  --> ⊢ k + 1 ≤ 16 → ∀ (i j : ℕ), j < k + 1 → j < i → bil S (GS (k + 1) i) (GS (k + 1) j) = 0
  intro h i j a b
  --> h : k + 1 ≤ 16;  i j : ℕ;  a : j < k + 1;  b : j < i
  replace e := e (by omega)
  --> e : ∀ (i j : ℕ), j < k → j < i → bil S (GS k i) (GS k j) = 0
  rw [gs1 k j,if_pos a,gs1];split_ifs with c
  --> c : i < k + 1  ⊢ bil S (GS k i) (GS k j) = 0
  · exact e i j (by omega) b
  --> c : ¬i < k + 1
  --> ⊢ bil S (fun c => GS k i c - bil S (GS k i) (GS k k) / bil S (GS k k) (GS k k) * GS k k c) (GS k j) = 0
  have l (u v w : ℕ → ℝ) (t : ℝ) : bil S (fun c => u c-t*v c) w=bil S u w-t*bil S v w := by simp only [bil,sub_mul,sum_sub_distrib,mul_sum,mul_assoc]
  rw [l]
  --> ⊢ bil S (GS k i) (GS k j) - bil S (GS k i) (GS k k) / bil S (GS k k) (GS k k) * bil S (GS k k) (GS k j) = 0
  by_cases d : j=k
  --> d : j = k
  · have p := F.2.2.2.2.2.2.2.1.2 k h
    --> p : 0 < nn k
    rw [nne,gs2 k 16 (by omega)] at p
    --> p : 0 < bil S (GS k k) (GS k k)
    rw [d,div_mul_cancel₀ _ p.ne',sub_self]
  --> d : ¬j = k
  · simp [e i j (by omega) b,e k j (by omega) (by omega)]
lemma orth (F : Facts) {i j} (a : i<16) (b : j<16) : bil S (CC i) (CC j)=if i=j then 1 else 0 := by
 have : bil S (CC i) (CC j)=bil S (GS 16 i) (GS 16 j)/(√(nn i)*√(nn j)) := by
  simp only [bil,CC,sum_div];/-> ⊢ ∑ a, ∑ b, GS 16 i ↑a / √(nn i) * (GS 16 j ↑b / √(nn j)) * S ↑a ↑b = ∑ x, ∑ i_1, GS 16 i ↑x * GS 16 j ↑i_1 * S ↑x ↑i_1 / (√(nn i) * √(nn j)) -/ exact sum_congr rfl fun _ _ => sum_congr rfl fun _ _ => by ring
 have p := F.2.2.2.2.2.2.2.1.2 i a
 --> p : 0 < nn i
 rw [this];rcases lt_trichotomy i j with h|rfl|h
 --> h : i < j  ⊢ bil S (GS 16 i) (GS 16 j) / (√(nn i) * √(nn j)) = if i = j then 1 else 0
 · rw [bsym F,gs3 F 16 le_rfl j i a h];/-> ⊢ 0 / (√(nn i) * √(nn j)) = if i = j then 1 else 0 -/ simp [h.ne]
 --> b : i < 16;  this : bil S (CC i) (CC i) = bil S (GS 16 i) (GS 16 i) / (√(nn i) * √(nn i))
 --> ⊢ bil S (GS 16 i) (GS 16 i) / (√(nn i) * √(nn i)) = if i = i then 1 else 0
 · simp [←nne,p.le,p.ne']
 --> h : j < i  ⊢ bil S (GS 16 i) (GS 16 j) / (√(nn i) * √(nn j)) = if i = j then 1 else 0
 · rw [gs3 F 16 le_rfl i j b h];simp [h.ne']
def cf (i : El) := CC (i.val%16)
def ph (i : El) := lc (cf i) ba
def de (i j : El) : ℝ := if i.val%16=j.val%16 then 1 else 0
lemma pS (F : Facts) (i j) : J volume (fun x => ph i x*ph j x) (de i j) := (Jl1 S (bS F) (cf i) (cf j)).to (fun _ => rfl) (orth F (by omega) (by omega))
abbrev Pm := Equiv.Perm El
def Gp : Subgroup Pm where
 carrier := {s | ∀ i,(s i).val<16 ↔ i.val<16}
 one_mem' := fun _ => Iff.rfl
 mul_mem' := fun a b i => (a _).trans (b i)
 inv_mem' := fun {s} a i => by simpa using (a (s⁻¹ i)).symm
@[irreducible] instance gpf : Fintype Gp := Fintype.ofFinite _
def sn (s : Gp) : ℝ := ((Equiv.Perm.sign s.1 : ℤ) : ℝ)
lemma sn2 (s) : sn s*sn s=1 := by rcases Int.units_eq_one_or (Equiv.Perm.sign s.1) with h|h <;> simp [sn,h]
def sp (i j : El) (h : i.val<16 ↔ j.val<16) : Gp := ⟨Equiv.swap i j,fun k => by grind⟩
lemma sns (s i j h) (n : i≠j) : sn (s*sp i j h)= -sn s := by simp [sn,sp,n]
lemma de0 (s t : Gp) (k) (h : s.1 k≠t.1 k) : de (s.1 k) (t.1 k)=0 := if_neg (by have := s.2 k;have := t.2 k;have := Fin.val_ne_of_ne h;/-> this✝¹ : ↑(↑s k) < 16 ↔ ↑k < 16;  this✝ : ↑(↑t k) < 16 ↔ ↑k < 16;  this : ↑(↑s k) ≠ ↑(↑t k)  ⊢ ¬↑(↑s k) % 16 = ↑(↑t k) % 16 -/ omega)
def psi (x : Cf) := ∑ s : Gp,sn s*∏ k,ph (s.1 k) (x k)
lemma psiP : Pauli 16 psi := by
 intro i j n h x
 --> i j : Fin 32;  n : i ≠ j;  h : ↑i < 16 ↔ ↑j < 16;  x : Fin 32 → Space
 --> ⊢ psi (x ∘ ⇑(Equiv.swap i j)) = -psi x
 rw [psi,←Equiv.sum_comp (Equiv.mulRight (sp i j h)),psi,←sum_neg_distrib]
 --> ⊢ ∑ i_1, sn ((Equiv.mulRight (sp i j h)) i_1) * ∏ k, ph (↑((Equiv.mulRight (sp i j h)) i_1) k) ((x ∘ ⇑(Equiv.swap i j)) k) = ∑ x_1, -(sn x_1 * ∏ k, ph (↑x_1 k) (x k))
 refine sum_congr rfl fun s _ => ?_
 --> s : ↥Gp;  x✝ : s ∈ univ
 --> ⊢ sn ((Equiv.mulRight (sp i j h)) s) * ∏ k, ph (↑((Equiv.mulRight (sp i j h)) s) k) ((x ∘ ⇑(Equiv.swap i j)) k) = -(sn s * ∏ k, ph (↑s k) (x k))
 simp only [Equiv.coe_mulRight,sns _ _ _ _ n]
 --> ⊢ -sn s * ∏ k, ph (↑(s * sp i j h) k) ((x ∘ ⇑(Equiv.swap i j)) k) = -(sn s * ∏ k, ph (↑s k) (x k))
 rw [←Equiv.prod_comp (Equiv.swap i j)];/-> ⊢ -sn s * ∏ i_1, ph (↑(s * sp i j h) ((Equiv.swap i j) i_1)) ((x ∘ ⇑(Equiv.swap i j)) ((Equiv.swap i j) i_1)) = -(sn s * ∏ k, ph (↑s k) (x k)) -/ simp [sp]
lemma psiC : ContDiff ℝ (⊤:ℕ∞) psi := by
 have hh (i) : ContDiff ℝ (⊤:ℕ∞) (ph i) := by unfold ph lc ba H g1;simp only [Fin.prod_univ_three];/-> ⊢ ContDiff ℝ ↑⊤ fun x => ∑ x_1, cf i ↑x_1 * (Real.exp (-(x.ofLp 0 - (YY x_1).ofLp 0) ^ 2 / sw ↑x_1) / √(Real.pi * sw ↑x_1) * (Real.exp (-(x.ofLp 1 - (YY x_1).ofLp 1) ^ 2 / sw ↑x_1) / √(Real.pi * sw ↑x_1)) * (Real.exp (-(x.ofLp 2 - (YY x_1).ofLp 2) ^ 2 / sw ↑x_1) / √(Real.pi * sw ↑x_1))) -/ fun_prop
 exact .sum fun s _ => contDiff_const.mul (contDiff_prod fun k _ => (hh _).comp (by fun_prop))
def rest (s : Gp) (i) (x : Cf) := ∏ k,if k=i then 1 else ph (s.1 k) (x k)
lemma psie (i x) : psi x=∑ s : Gp,sn s*(ph (s.1 i) (x i)*rest s i x) := sum_congr rfl fun s _ => by rw [pull _ i,rest]
lemma psiD (i k x) : fderiv ℝ psi x (dir i k)=∑ s : Gp,sn s*(lc (cf (s.1 i)) (db k) (x i)*rest s i x) := by
 refine HasDerivAt.unique ((psiC.differentiable (by simp) x).hasFDerivAt.hasLineDerivAt (dir i k)) ?_
 --> ⊢ HasDerivAt (fun t => psi (x + t • dir i k)) (∑ s, sn s * (lc (cf (↑s i)) (db k) (x i) * rest s i x)) 0
 have r (s) (t:ℝ) : rest s i (x+t•dir i k)=rest s i x := prod_congr rfl fun j _ => by by_cases h : j=i <;> simp [h,dir]
 simp only [psie i,r]
 --> ⊢ HasDerivAt (fun t => ∑ x_1, sn x_1 * (ph (↑x_1 i) ((x + t • dir i k) i) * rest x_1 i x)) … 0
 simp only [ph,lc,dir,Pi.add_apply,Pi.smul_apply,Pi.single_eq_same]
 --> ⊢ HasDerivAt (fun t => ∑ x_1, sn x_1 * ((∑ x_2, cf (↑x_1 i) ↑x_2 * ba x_2 (x i + t • EuclideanSpace.single k 1)) * rest x_1 i x)) (∑ s, sn s * ((∑ a, cf (↑s i) ↑a * db k a (x i)) * rest s i x)) 0
 refine .fun_sum fun s _ => .const_mul _ (.mul_const (.fun_sum fun a _ => .const_mul _ ?_) _)
 --> s : ↥Gp;  x✝¹ : s ∈ univ;  a : Ba;  x✝ : a ∈ univ
 --> ⊢ HasDerivAt (fun y => ba a (x i + y • EuclideanSpace.single k 1)) (db k a (x i)) 0
 simp only [db,ba,He]
 --> ⊢ HasDerivAt (fun y => Real.exp (-‖x i + y • EuclideanSpace.single k 1 - YY a‖ ^ 2 / sw ↑a) / √(Real.pi * sw ↑a) ^ 3) (-2 / sw ↑a * ((x i).ofLp k - Y ↑a ↑k) * (Real.exp (-‖x i - YY a‖ ^ 2 / sw ↑a) / √(Real.pi * sw ↑a) ^ 3)) 0
 refine ((((((hasDerivAt_id' (0:ℝ)).smul_const (EuclideanSpace.single k (1:ℝ))).const_add (x i)).sub_const (YY a)).norm_sq.neg.div_const (sw a)).exp.div_const _).congr_deriv ?_
 --> ⊢ Real.exp ((-fun x_1 => ‖x i + x_1 • EuclideanSpace.single k 1 - YY a‖ ^ 2) 0 / sw ↑a) * (-(2 * inner ℝ (x i + 0 • EuclideanSpace.single k 1 - YY a) (1 • EuclideanSpace.single k 1)) / sw ↑a) / √(Real.pi * sw ↑a) ^ 3 = … * …
 simp [EuclideanSpace.inner_single_right,YY];/-> ⊢ Real.exp (-‖x i - WithLp.toLp 2 fun k => Y ↑a ↑k‖ ^ 2 / sw ↑a) * (-(2 * ((x i).ofLp k - Y ↑a ↑k)) / sw ↑a) / √(Real.pi * sw ↑a) ^ 3 = … * (Real.exp (-‖x i - WithLp.toLp 2 fun k => Y ↑a ↑k‖ ^ 2 / sw ↑a) / √(Real.pi * sw ↑a) ^ 3) -/ ring
lemma two (s t : Gp) (i j) (h : ∀ k,k≠i → k≠j → s.1 k=t.1 k) : t=s ∨ (s.1 i=t.1 j ∧ s.1 j=t.1 i ∧ i≠j) := by
 obtain ⟨a,ha⟩ := t.1.surjective (s.1 i)
 --> a : El;  ha : ↑t a = ↑s i
 obtain ⟨b,hb⟩ := t.1.surjective (s.1 j)
 --> b : El;  hb : ↑t b = ↑s j
 have si := s.1.injective
 --> si : Function.Injective ⇑↑s
 have A : a=i ∨ a=j := by have := h a;/-> this : a ≠ i → a ≠ j → ↑s a = ↑t a -/ grind
 have B : b=i ∨ b=j := by have := h b;/-> this : b ≠ i → b ≠ j → ↑s b = ↑t b -/ grind
 by_cases e : s.1 i=t.1 i ∧ s.1 j=t.1 j
 --> e : ↑s i = ↑t i ∧ ↑s j = ↑t j
 · exact .inl (Subtype.ext (Equiv.ext fun k => by grind))
 --> e : ¬(↑s i = ↑t i ∧ ↑s j = ↑t j)
 · right;/-> ⊢ ↑s i = ↑t j ∧ ↑s j = ↑t i ∧ i ≠ j -/ grind
lemma one (F : Facts) (f : El → Space → ℝ) (w : Space → ℝ) (m : El → El → ℝ) (h : ∀ a b,J volume (fun x => f a x*f b x*w x) (m a b)) (i) : J volume (fun x : Cf => (∑ s : Gp,sn s*(f (s.1 i) (x i)*rest s i x))^2*w (x i)) (∑ s : Gp,m (s.1 i) (s.1 i)) := by
 refine (Ju fun s : Gp => Ju fun t : Gp => (J1 (fun k => pS F (s.1 k) (t.1 k)) i (h (s.1 i) (t.1 i))).mul (sn s*sn t)).to (fun x => ?_) (sum_congr rfl fun s _ => ?_)
 --> x : Cf
 --> ⊢ ∑ i_1, ∑ i_2, sn i_1 * sn i_2 * (f (↑i_1 i) (x i) * f (↑i_2 i) (x i) * w (x i) * ∏ k, if k = i then 1 else ph (↑i_1 k) (x k) * ph (↑i_2 k) (x k)) = …
 · rw [sq,sum_mul_sum];simp only [sum_mul];refine sum_congr rfl fun s _ => sum_congr rfl fun t _ => ?_
   --> s : ↥Gp;  x✝¹ : s ∈ univ;  t : ↥Gp;  x✝ : t ∈ univ
   --> ⊢ sn s * sn t * (f (↑s i) (x i) * f (↑t i) (x i) * w (x i) * ∏ k, if k = i then 1 else ph (↑s k) (x k) * ph (↑t k) (x k)) = … * (sn t * (f (↑t i) (x i) * rest t i x)) * w (x i)
   have : (∏ k,if k=i then 1 else ph (s.1 k) (x k)*ph (t.1 k) (x k))=rest s i x*rest t i x := by
    rw [rest,rest,←prod_mul_distrib];/-> ⊢ … = ∏ x_1, (if x_1 = i then 1 else ph (↑s x_1) (x x_1)) * if x_1 = i then 1 else ph (↑t x_1) (x x_1) -/ exact prod_congr rfl fun k _ => by split_ifs <;> simp
   rw [this];/-> ⊢ sn s * sn t * (… * (rest s i x * rest t i x)) = … -/ ring
 --> s : ↥Gp;  x✝ : s ∈ univ
 --> ⊢ ∑ i_1, sn s * sn i_1 * (m (↑s i) (↑i_1 i) * ∏ k, if k = i then 1 else de (↑s k) (↑i_1 k)) = m (↑s i) (↑s i)
 · rw [Fintype.sum_eq_single s]
   --> ⊢ sn s * sn s * (m (↑s i) (↑s i) * ∏ k, if k = i then 1 else de (↑s k) (↑s k)) = m (↑s i) (↑s i)
   · simp [sn2,de]
   --> ⊢ ∀ (x : ↥Gp), x ≠ s → sn s * sn x * (m (↑s i) (↑x i) * ∏ k, if k = i then 1 else de (↑s k) (↑x k)) = 0
   intro t n
   --> t : ↥Gp;  n : t ≠ s
   --> ⊢ sn s * sn t * (m (↑s i) (↑t i) * ∏ k, if k = i then 1 else de (↑s k) (↑t k)) = 0
   obtain ⟨k,a,b⟩ : ∃ k,k≠i ∧ s.1 k≠t.1 k := by
    by_contra! h;/-> h : ∀ (k : El), k ≠ i → ↑s k = ↑t k  ⊢ False -/ simpa [n] using two s t i i fun k a _ => h k a
   rw [prod_eq_zero (mem_univ k) (by rw [if_neg a,de0 s t k b])];/-> ⊢ sn s * sn t * (m (↑s i) (↑t i) * 0) = 0 -/ simp
def gg (a b c d : Ba) := S a b*S c d*B (sv a b+sv c d) (‖MM a b-MM c d‖^2)
def er (i j k l : El) := ∑ z : Ba×Ba×Ba×Ba,cf i z.1*cf j z.2.1*cf k z.2.2.1*cf l z.2.2.2*gg z.1 z.2.1 z.2.2.1 z.2.2.2
lemma pE (F : Facts) (i j k l) : J volume (fun z : Space×Space => ph i z.1*ph j z.1*(ph k z.2*ph l z.2)*‖z.1-z.2‖⁻¹) (er i j k l) := by
 refine (Ju fun a => Ju fun b => Ju fun c => Ju fun d => ((HE (svp F a b) (svp F c d) (MM a b) (MM c d)).mul (S a b*S c d)).mul (cf i a*cf j b*cf k c*cf l d)).to (fun z => ?_) (by simp only [er,gg,Fintype.sum_prod_type])
 --> z : Space × Space
 --> ⊢ ∑ i_1, ∑ i_2, ∑ i_3, ∑ i_4, cf i ↑i_1 * cf j ↑i_2 * cf k ↑i_3 * cf l ↑i_4 * (S ↑i_1 ↑i_2 * S ↑i_3 ↑i_4 * (H (sv ↑i_1 ↑i_2) (MM i_1 i_2) z.1 * H (sv ↑i_3 ↑i_4) (MM i_3 i_4) z.2 * ‖z.1 - z.2‖⁻¹)) = …
 have hh (i j x) : ph i x*ph j x=∑ a : Ba,∑ b : Ba,cf i a*cf j b*(S a b*H (sv a b) (MM a b) x) := by
  simp only [ph,lc,sum_mul_sum,←bb F];/-> ⊢ ∑ i_1, ∑ j_1, cf i ↑i_1 * ba i_1 x * (cf j ↑j_1 * ba j_1 x) = ∑ x_1, ∑ x_2, cf i ↑x_1 * cf j ↑x_2 * (ba x_1 x * ba x_2 x) -/ exact sum_congr rfl fun _ _ => sum_congr rfl fun _ _ => by ring
 rw [hh i j];simp only [sum_mul];rw [hh];simp only [mul_sum,sum_mul]
 --> ⊢ … = ∑ x, ∑ x_1, ∑ x_2, ∑ i_1, cf i ↑x * cf j ↑x_1 * (S ↑x ↑x_1 * H (sv ↑x ↑x_1) (MM x x_1) z.1) * (cf k ↑x_2 * cf l ↑i_1 * (S ↑x_2 ↑i_1 * H (sv ↑x_2 ↑i_1) (MM x_2 i_1) z.2)) * ‖z.1 - z.2‖⁻¹
 iterate 4 refine sum_congr rfl fun _ _ => ?_
 --> x✝⁷ : Ba;  x✝⁶ : x✝⁷ ∈ univ;  x✝⁵ : Ba;  x✝⁴ : x✝⁵ ∈ univ;  x✝³ : Ba;  x✝² : x✝³ ∈ univ;  x✝¹ : Ba
 --> x✝ : x✝¹ ∈ univ
 --> ⊢ cf i ↑x✝⁷ * cf j ↑x✝⁵ * cf k ↑x✝³ * cf l ↑x✝¹ * (S ↑x✝⁷ ↑x✝⁵ * S ↑x✝³ ↑x✝¹ * (H (sv ↑x✝⁷ ↑x✝⁵) (MM x✝⁷ x✝⁵) z.1 * H (sv ↑x✝³ ↑x✝¹) (MM x✝³ x✝¹) z.2 * ‖z.1 - z.2‖⁻¹)) = cf i ↑x✝⁷ * cf j ↑x✝⁵ * (S ↑x✝⁷ ↑x✝⁵ * H (sv ↑x✝⁷ ↑x✝⁵) (MM x✝⁷ x✝⁵) z.1) * (cf k ↑x✝³ * cf l ↑x✝¹ * (S ↑x✝³ ↑x✝¹ * H (sv ↑x✝³ ↑x✝¹) (MM x✝³ x✝¹) z.2)) * ‖z.1 - z.2‖⁻¹
 ring
def jk (i j : El) := er i i j j-(if (i.val<16 ↔ j.val<16) then 1 else 0)*er i j j i
lemma pair (F : Facts) (i j) : J volume (fun x => psi x^2*‖x i-x j‖⁻¹) (∑ s : Gp,jk (s.1 i) (s.1 j)) := by
 by_cases n : j=i
 --> n : j = i
 · simp [n,jk,J]
 --> n : ¬j = i
 refine (Ju fun s : Gp => Ju fun t : Gp => (J2 (fun k => pS F (s.1 k) (t.1 k)) n (pE F (s.1 i) (t.1 i) (s.1 j) (t.1 j))).mul (sn s*sn t)).to (fun x => ?_) (sum_congr rfl fun s _ => ?_)
 --> x : Cf
 --> ⊢ ∑ i_1, ∑ i_2, sn i_1 * sn i_2 * ((∏ k, ph (↑i_1 k) (x k) * ph (↑i_2 k) (x k)) * ‖x i - x j‖⁻¹) = psi x ^ 2 * ‖x i - x j‖⁻¹
 · rw [psi,sq,sum_mul_sum];simp only [sum_mul,prod_mul_distrib];/-> ⊢ ∑ x_1, ∑ x_2, sn x_1 * sn x_2 * (((∏ x_3, ph (↑x_1 x_3) (x x_3)) * ∏ x_3, ph (↑x_2 x_3) (x x_3)) * ‖x i - x j‖⁻¹) = ∑ x_1, ∑ i_1, (sn x_1 * ∏ k, ph (↑x_1 k) (x k)) * (sn i_1 * ∏ k, ph (↑i_1 k) (x k)) * ‖x i - x j‖⁻¹ -/ exact sum_congr rfl fun s _ => sum_congr rfl fun t _ => by ring
 --> s : ↥Gp;  x✝ : s ∈ univ
 --> ⊢ ∑ i_1, sn s * sn i_1 * (er (↑s i) (↑i_1 i) (↑s j) (↑i_1 j) * ∏ k, if k = i ∨ k = j then 1 else de (↑s k) (↑i_1 k)) = jk (↑s i) (↑s j)
 have z (t : Gp) (a : t≠s) (b : ∀ h,t≠s*sp i j h) : (∏ k,if k=i ∨ k=j then 1 else de (s.1 k) (t.1 k))=0 := by
  obtain ⟨k,a,b,c⟩ : ∃ k,k≠i ∧ k≠j ∧ s.1 k≠t.1 k := by
   by_contra! h
   --> h : ∀ (k : Fin 32), k ≠ i → k ≠ j → ↑s k = ↑t k  ⊢ False
   obtain ⟨u,v,-⟩ := (two s t i j h).resolve_left a
   --> u : ↑s i = ↑t j;  v : ↑s j = ↑t i
   refine b (by rw [←s.2 i,u,t.2 j]) (Subtype.ext (Equiv.ext fun k => ?_))
   --> k : El  ⊢ ↑t k = ↑(s * sp i j ⋯) k
   change _=s.1 (Equiv.swap i j k);clear a b;/-> ⊢ ↑t k = ↑s ((Equiv.swap i j) k) -/ grind
  exact prod_eq_zero (mem_univ k) (by simp [a,b,de0 s t k c])
 simp only [jk,s.2 i,s.2 j]
 --> ⊢ … = er (↑s i) (↑s i) (↑s j) (↑s j) - (if ↑i < 16 ↔ ↑j < 16 then 1 else 0) * er (↑s i) (↑s j) (↑s j) (↑s i)
 by_cases h : i.val<16 ↔ j.val<16
 --> h : ↑i < 16 ↔ ↑j < 16
 · rw [if_pos h,Fintype.sum_eq_add s (s*sp i j h) (by simp [Subtype.ext_iff,sp,Ne.symm n]) (fun t a => by simp [z t a.1 fun _ => a.2]),sns _ _ _ _ (Ne.symm n),prod_eq_one (by simp [de]),prod_eq_one]
   --> ⊢ sn s * sn s * (er (↑s i) (↑s i) (↑s j) (↑s j) * 1) + sn s * -sn s * (er (↑s i) (↑(s * sp i j h) i) (↑s j) (↑(s * sp i j h) j) * 1) = er (↑s i) (↑s i) (↑s j) (↑s j) - 1 * er (↑s i) (↑s j) (↑s j) (↑s i)
   · simp [sn2,sp,sub_eq_add_neg]
   --> ⊢ ∀ x ∈ univ, (if x = i ∨ x = j then 1 else de (↑s x) (↑(s * sp i j h) x)) = 1
   intro k _;split_ifs with c
   --> k : Fin 32;  a✝ : k ∈ univ;  c : k = i ∨ k = j  ⊢ 1 = 1
   · rfl
   --> k : Fin 32;  a✝ : k ∈ univ;  c : ¬(k = i ∨ k = j)  ⊢ de (↑s k) (↑(s * sp i j h) k) = 1
   rw [not_or] at c;/-> c : ¬k = i ∧ ¬k = j -/ simp [sp,de,Equiv.swap_apply_of_ne_of_ne c.1 c.2]
 --> h : ¬(↑i < 16 ↔ ↑j < 16)
 · rw [if_neg h,Fintype.sum_eq_single s (fun t a => by simp [z t a fun k => absurd k h])];/-> ⊢ sn s * sn s * (er (↑s i) (↑s i) (↑s j) (↑s j) * ∏ k, if k = i ∨ k = j then 1 else de (↑s k) (↑s k)) = er (↑s i) (↑s i) (↑s j) (↑s j) - 0 * er (↑s i) (↑s j) (↑s j) (↑s i) -/ simp [sn2,de]
def NG : ℝ := Fintype.card Gp
lemma avg (f : El → ℝ) : ∑ i,∑ s : Gp,f (s.1 i)=NG*∑ i,f i := by
 rw [sum_comm];/-> ⊢ ∑ y, ∑ x, f (↑y x) = NG * ∑ i, f i -/ simp only [Equiv.sum_comp,sum_const,card_univ,nsmul_eq_mul,NG]
lemma hal (f : El → ℝ) : ∑ i,f i=∑ i : Fin 16,(f ⟨i,by omega⟩+f ⟨16+i,by omega⟩) := (Fin.sum_univ_add (a:=16) (b:=16) f).trans sum_add_distrib.symm
lemma trc (m) : ∑ i : El,∑ s : Gp,bil m (cf (s.1 i)) (cf (s.1 i))=NG*2*∑ a : Ba,∑ b : Ba,PP a b*m a b := by
 rw [avg fun i => bil m (cf i) (cf i),hal,mul_assoc];congr 1
 --> ⊢ ∑ i, (bil m (cf ⟨↑i, ⋯⟩) (cf ⟨↑i, ⋯⟩) + bil m (cf ⟨16 + ↑i, ⋯⟩) (cf ⟨16 + ↑i, ⋯⟩)) = 2 * ∑ a, ∑ b, PP ↑a ↑b * m ↑a ↑b
 simp only [cf,Nat.add_mod_left,Nat.mod_eq_of_lt (Fin.is_lt _),←two_mul,←mul_sum,bil,PP,sum_range,sum_mul]
 --> ⊢ 2 * ∑ i, ∑ x, ∑ x_1, CC ↑i ↑x * CC ↑i ↑x_1 * m ↑x ↑x_1 = 2 * ∑ x, ∑ x_1, ∑ i, CC ↑i ↑x * CC ↑i ↑x_1 * m ↑x ↑x_1
 rw [sum_comm];congr 1;/-> ⊢ ∑ y, ∑ x, ∑ x_1, CC ↑x ↑y * CC ↑x ↑x_1 * m ↑y ↑x_1 = ∑ x, ∑ x_1, ∑ i, CC ↑i ↑x * CC ↑i ↑x_1 * m ↑x ↑x_1 -/ exact sum_congr rfl fun _ _ => sum_comm
lemma symS {α : Type} [Fintype α] (s : α → α) (h : Function.Involutive s) {f g : α → ℝ} (e : ∀ x,f x+f (s x)=g x+g (s x)) : ∑ x,f x=∑ x,g x := by
 have := sum_congr (s₁:=univ) rfl fun x _ => e x
 --> this : ∑ x, (f x + f (s x)) = ∑ x, (g x + g (s x))
 rw [sum_add_distrib,sum_add_distrib,h.bijective.sum_comp f,h.bijective.sum_comp g] at this;/-> this : ∑ x, f x + ∑ i, f i = ∑ x, g x + ∑ i, g i -/ linarith
lemma sym8 {n} (P : Fin n → Fin n → ℝ) (g : Fin n → Fin n → Fin n → Fin n → ℝ) (p : ∀ a b,P a b=P b a) (h : ∀ a b c d,g a b c d=g b a c d) (k : ∀ a b c d,g a b c d=g c d a b) :
 (∑ (⟨a,b,c,d⟩ : Fin n×Fin n×Fin n×Fin n),(4*P a b*P c d-2*P a d*P b c)*g a b c d)=∑ (⟨a,b,c,d⟩ : Fin n×Fin n×Fin n×Fin n),wgt a b*wgt c d*wgt (a.val+b.val) (c.val+d.val)*(4*P a b*P c d-P a d*P b c-P a c*P b d)*g a b c d := by
 have w (a b) : wgt a b=2-wgt b a := by unfold wgt;/-> ⊢ ↑(if a < b then 0 else if b < a then 2 else 1) = 2 - ↑(if b < a then 0 else if a < b then 2 else 1) -/ split_ifs <;> first | omega | norm_num
 trans ∑ (⟨a,b,c,d⟩ : Fin n×Fin n×Fin n×Fin n),(4*P a b*P c d-P a d*P b c-P a c*P b d)*g a b c d
 --> ⊢ … = ∑ x, match x with | (a, b, c, d) => … * g a b c d
 · refine symS (fun (a,b,c,d) => (b,a,c,d)) (fun _ => rfl) fun ⟨a,b,c,d⟩ => ?_
   --> x✝ : Fin n × Fin n × Fin n × Fin n;  a b c d : Fin n
   --> ⊢ ((match (a, b, c, d) with | (a, b, c, d) => …) + match match (a, b, c, d) with | (a, b, c, d) => (b, a, c, d) with | (a, b, c, d) => (4 * P a b * P c d - 2 * P a d * P b c) * g a b c d) = (match (a, b, c, d) with | (a, b, c, d) => …) + match match (a, b, c, d) with | (a, b, c, d) => (b, a, c, d) with | (a, b, c, d) => (4 * P a b * P c d - P a d * P b c - P a c * P b d) * g a b c d
   dsimp only;rw [h b a,p b a];/-> ⊢ … + (4 * P a b * P c d - 2 * P b d * P a c) * g a b c d = … + (4 * P a b * P c d - P b d * P a c - P b c * P a d) * g a b c d -/ ring
 --> ⊢ (∑ x, match x with | (a, b, c, d) => … * g a b c d) = ∑ x, match x with | (a, b, c, d) => wgt ↑a ↑b * wgt ↑c ↑d * wgt (↑a + ↑b) (↑c + ↑d) * (4 * P a b * P c d - P a d * P b c - P a c * P b d) * g a b c d
 trans ∑ (⟨a,b,c,d⟩ : Fin n×Fin n×Fin n×Fin n),wgt a b*(4*P a b*P c d-P a d*P b c-P a c*P b d)*g a b c d
 --> ⊢ … = ∑ x, match x with | (a, b, c, d) => wgt ↑a ↑b * … * g a b c d
 · refine symS (fun (a,b,c,d) => (b,a,c,d)) (fun _ => rfl) fun ⟨a,b,c,d⟩ => ?_
   --> x✝ : Fin n × Fin n × Fin n × Fin n;  a b c d : Fin n  ⊢ (long)
   dsimp only;rw [h b a,p b a,w b a];/-> ⊢ … + (4 * P a b * P c d - P b d * P a c - P b c * P a d) * g a b c d = … + (2 - wgt ↑a ↑b) * (4 * P a b * P c d - P b d * P a c - P b c * P a d) * g a b c d -/ ring
 --> ⊢ (∑ x, match x with | (a, b, c, d) => wgt ↑a ↑b * … * g a b c d) = …
 trans ∑ (⟨a,b,c,d⟩ : Fin n×Fin n×Fin n×Fin n),wgt a b*wgt c d*(4*P a b*P c d-P a d*P b c-P a c*P b d)*g a b c d
 --> ⊢ … = ∑ x, match x with | (a, b, c, d) => wgt ↑a ↑b * wgt ↑c ↑d * … * g a b c d
 · refine symS (fun (a,b,c,d) => (a,b,d,c)) (fun _ => rfl) fun ⟨a,b,c,d⟩ => ?_
   --> x✝ : Fin n × Fin n × Fin n × Fin n;  a b c d : Fin n  ⊢ (long)
   dsimp only;rw [k a b d c,h d c,k c d,p d c,w d c];/-> ⊢ … + wgt ↑a ↑b * (4 * P a b * P c d - P a c * P b d - P a d * P b c) * g a b c d = … + wgt ↑a ↑b * (2 - wgt ↑c ↑d) * (4 * P a b * P c d - P a c * P b d - P a d * P b c) * g a b c d -/ ring
 --> ⊢ (∑ x, match x with | (a, b, c, d) => wgt ↑a ↑b * wgt ↑c ↑d * … * g a b c d) = …
 refine symS (fun (a,b,c,d) => (c,d,a,b)) (fun _ => rfl) fun ⟨a,b,c,d⟩ => ?_
 --> x✝ : Fin n × Fin n × Fin n × Fin n;  a b c d : Fin n  ⊢ (long)
 dsimp only;rw [k c d,p c b,p d a,p c a,p d b,w (c.val+d.val)];/-> ⊢ … + wgt ↑c ↑d * wgt ↑a ↑b * (4 * P c d * P a b - P b c * P a d - P a c * P b d) * g a b c d = … + wgt ↑c ↑d * wgt ↑a ↑b * (2 - wgt (↑a + ↑b) (↑c + ↑d)) * (4 * P c d * P a b - P b c * P a d - P a c * P b d) * g a b c d -/ ring
lemma eee : ee=∑ a : Ba,∑ b : Ba,∑ c : Ba,∑ d : Ba,(4*PP a b*PP c d-2*PP a d*PP b c)*gg a b c d := by
 have s (a b) : sv a b=sv b a := by simp only [sv,add_comm,mul_comm]
 have t (a b) : S a b=S b a := by simp only [S,yy,add_comm (sw a),sub_sq_comm (Y a _)]
 have m (a b : Ba) : MM a b=MM b a := by simp only [MM,M,add_comm]
 have e := sym8 (n:=95) (fun a b => PP a b) gg (fun a b => by simp only [PP,mul_comm]) (fun a b c d => by unfold gg;rw [s a,t a,m a]) (fun a b c d => by unfold gg;/-> a b c d : Fin 95  ⊢ S ↑a ↑b * S ↑c ↑d * B (sv ↑a ↑b + sv ↑c ↑d) (‖MM a b - MM c d‖ ^ 2) = S ↑c ↑d * S ↑a ↑b * B (sv ↑c ↑d + sv ↑a ↑b) (‖MM c d - MM a b‖ ^ 2) -/ rw [norm_sub_rev,add_comm,mul_comm (S a b)])
 --> e : (∑ x, match x with | (a, b, c, d) => (4 * PP ↑a ↑b * PP ↑c ↑d - 2 * PP ↑a ↑d * PP ↑b ↑c) * gg a b c d) = ∑ x, match x with | (a, b, c, d) => wgt ↑a ↑b * wgt ↑c ↑d * wgt (↑a + ↑b) (↑c + ↑d) * (4 * PP ↑a ↑b * PP ↑c ↑d - PP ↑a ↑d * PP ↑b ↑c - PP ↑a ↑c * PP ↑b ↑d) * gg a b c d
 simp only [Fintype.sum_prod_type] at e
 --> e : ∑ x, ∑ x_1, ∑ x_2, ∑ x_3, (4 * PP ↑x ↑x_1 * PP ↑x_2 ↑x_3 - 2 * PP ↑x ↑x_3 * PP ↑x_1 ↑x_2) * gg x x_1 x_2 x_3 = ∑ x, ∑ x_1, ∑ x_2, ∑ x_3, wgt ↑x ↑x_1 * wgt ↑x_2 ↑x_3 * wgt (↑x + ↑x_1) (↑x_2 + ↑x_3) * (4 * PP ↑x ↑x_1 * PP ↑x_2 ↑x_3 - PP ↑x ↑x_3 * PP ↑x_1 ↑x_2 - PP ↑x ↑x_2 * PP ↑x_1 ↑x_3) * gg x x_1 x_2 x_3
 rw [e];simp only [ee,sum_range]
 refine sum_congr rfl fun a _ => sum_congr rfl fun b _ => sum_congr rfl fun c _ => sum_congr rfl fun d _ => ?_
 --> a : Fin 95;  x✝³ : a ∈ univ;  b : Fin 95;  x✝² : b ∈ univ;  c : Fin 95;  x✝¹ : c ∈ univ;  d : Fin 95
 --> x✝ : d ∈ univ
 --> ⊢ (if ↑a < ↑b ∨ ↑c < ↑d ∨ ↑a + ↑b < ↑c + ↑d then 0 else wgt ↑a ↑b * wgt ↑c ↑d * wgt (↑a + ↑b) (↑c + ↑d) * (4 * PP ↑a ↑b * PP ↑c ↑d - PP ↑a ↑d * PP ↑b ↑c - PP ↑a ↑c * PP ↑b ↑d) * (S ↑a ↑b * S ↑c ↑d * B (sv ↑a ↑b + sv ↑c ↑d) (∑ i, (M ↑a ↑b ↑i - M ↑c ↑d ↑i) ^ 2))) = wgt ↑a ↑b * wgt ↑c ↑d * wgt (↑a + ↑b) (↑c + ↑d) * (4 * PP ↑a ↑b * PP ↑c ↑d - PP ↑a ↑d * PP ↑b ↑c - PP ↑a ↑c * PP ↑b ↑d) * gg a b c d
 split_ifs with h
 --> h : ↑a < ↑b ∨ ↑c < ↑d ∨ ↑a + ↑b < ↑c + ↑d
 --> ⊢ 0 = wgt ↑a ↑b * wgt ↑c ↑d * wgt (↑a + ↑b) (↑c + ↑d) * (4 * PP ↑a ↑b * PP ↑c ↑d - PP ↑a ↑d * PP ↑b ↑c - PP ↑a ↑c * PP ↑b ↑d) * gg a b c d
 · have z {a b} (h : a< b) : wgt a b=0 := by simp [wgt,h]
   rcases h with h|h|h <;> simp only [z h,mul_zero,zero_mul]
 --> h : ¬(↑a < ↑b ∨ ↑c < ↑d ∨ ↑a + ↑b < ↑c + ↑d)
 --> ⊢ wgt ↑a ↑b * wgt ↑c ↑d * wgt (↑a + ↑b) (↑c + ↑d) * (4 * PP ↑a ↑b * PP ↑c ↑d - PP ↑a ↑d * PP ↑b ↑c - PP ↑a ↑c * PP ↑b ↑d) * (S ↑a ↑b * S ↑c ↑d * B (sv ↑a ↑b + sv ↑c ↑d) (∑ i, (M ↑a ↑b ↑i - M ↑c ↑d ↑i) ^ 2)) = wgt ↑a ↑b * wgt ↑c ↑d * wgt (↑a + ↑b) (↑c + ↑d) * (4 * PP ↑a ↑b * PP ↑c ↑d - PP ↑a ↑d * PP ↑b ↑c - PP ↑a ↑c * PP ↑b ↑d) * gg a b c d
 · simp [gg,nq,MM]
lemma jks : ∑ i,∑ j,jk i j=ee := by
 simp only [jk,er,mul_sum,←sum_sub_distrib]
 --> ⊢ ∑ x, ∑ j, ∑ x_1, (cf x ↑x_1.1 * cf x ↑x_1.2.1 * cf j ↑x_1.2.2.1 * cf j ↑x_1.2.2.2 * gg x_1.1 x_1.2.1 x_1.2.2.1 x_1.2.2.2 - (if ↑x < 16 ↔ ↑j < 16 then 1 else 0) * (cf x ↑x_1.1 * cf j ↑x_1.2.1 * cf j ↑x_1.2.2.1 * cf x ↑x_1.2.2.2 * gg x_1.1 x_1.2.1 x_1.2.2.1 x_1.2.2.2)) = ee
 rw [sum_congr rfl fun i _ => sum_comm,sum_comm]
 --> ⊢ ∑ y, ∑ x, ∑ x_1, (cf x ↑y.1 * cf x ↑y.2.1 * cf x_1 ↑y.2.2.1 * cf x_1 ↑y.2.2.2 * gg y.1 y.2.1 y.2.2.1 y.2.2.2 - (if ↑x < 16 ↔ ↑x_1 < 16 then 1 else 0) * (cf x ↑y.1 * cf x_1 ↑y.2.1 * cf x_1 ↑y.2.2.1 * cf x ↑y.2.2.2 * gg y.1 y.2.1 y.2.2.1 y.2.2.2)) = ee
 simp only [Fintype.sum_prod_type,eee]
 --> ⊢ ∑ x, ∑ x_1, ∑ x_2, ∑ x_3, ∑ x_4, ∑ x_5, (cf x_4 ↑x * cf x_4 ↑x_1 * cf x_5 ↑x_2 * cf x_5 ↑x_3 * gg x x_1 x_2 x_3 - (if ↑x_4 < 16 ↔ ↑x_5 < 16 then 1 else 0) * (cf x_4 ↑x * cf x_5 ↑x_1 * cf x_5 ↑x_2 * cf x_4 ↑x_3 * gg x x_1 x_2 x_3)) = ∑ a, ∑ b, ∑ c, ∑ d, (4 * PP ↑a ↑b * PP ↑c ↑d - 2 * PP ↑a ↑d * PP ↑b ↑c) * gg a b c d
 refine sum_congr rfl fun a _ => sum_congr rfl fun b _ => sum_congr rfl fun c _ => sum_congr rfl fun d _ => ?_
 --> a : Ba;  x✝³ : a ∈ univ;  b : Ba;  x✝² : b ∈ univ;  c : Ba;  x✝¹ : c ∈ univ;  d : Ba;  x✝ : d ∈ univ
 --> ⊢ ∑ x, ∑ x_1, (cf x ↑a * cf x ↑b * cf x_1 ↑c * cf x_1 ↑d * gg a b c d - (if ↑x < 16 ↔ ↑x_1 < 16 then 1 else 0) * (cf x ↑a * cf x_1 ↑b * cf x_1 ↑c * cf x ↑d * gg a b c d)) = …
 trans (4*(PP a b*PP c d)-2*(PP a d*PP b c))*gg a b c d
 --> ⊢ … = (4 * (PP ↑a ↑b * PP ↑c ↑d) - 2 * (PP ↑a ↑d * PP ↑b ↑c)) * gg a b c d
 · simp only [PP,sum_range,sum_mul_sum]
   --> ⊢ … = (4 * ∑ i, ∑ j, CC ↑i ↑a * CC ↑i ↑b * (CC ↑j ↑c * CC ↑j ↑d) - 2 * ∑ i, ∑ j, CC ↑i ↑a * CC ↑i ↑d * (CC ↑j ↑b * CC ↑j ↑c)) * gg a b c d
   simp only [mul_sum,←sum_sub_distrib,sum_mul,hal,←sum_add_distrib]
   refine sum_congr rfl fun i _ => sum_congr rfl fun j _ => ?_
   --> i : Fin 16;  x✝¹ : i ∈ univ;  j : Fin 16;  x✝ : j ∈ univ  ⊢ (long)
   simp [cf,Nat.mod_eq_of_lt i.2,Nat.mod_eq_of_lt j.2];ring
 --> ⊢ (4 * (PP ↑a ↑b * PP ↑c ↑d) - 2 * (PP ↑a ↑d * PP ↑b ↑c)) * gg a b c d = …
 · ring
def vm (c a b : ℕ) := S a b*B (sv a b) (∑ k : Fin 3,(M a b k-X c k)^2)
lemma psiN (F : Facts) : J volume (fun x => psi x^2) NG := by
 simpa only [←psie,mul_one,de,if_true,sum_const,card_univ,nsmul_eq_mul,NG] using one F ph (fun _ => 1) de (by simpa using pS F) 0
lemma psiV (F : Facts) : J volume (fun x => Mol.potential x*psi x^2) (NG*(ee/2-2*(∑ a : Fin 9,Z a*ev a)+nr)) := by
 have v (c : Fin 9) := one F ph (fun x => ‖x-XX c‖⁻¹) _ fun i j => Jl (f:=ba) (m:=vm c) _ (fun a b => ((HV (svp F a b) (MM a b) (XX c)).mul (S a b)).to (fun x => by rw [bb F,mul_assoc]) (by simp [vm,nq,MM,XX])) (cf i) (cf j)
 --> v : ∀ (c : Fin 9) (i : El), J volume (fun x => (∑ s, sn s * (ph (↑s i) (x i) * rest s i x)) ^ 2 * ‖x i - XX c‖⁻¹) (∑ s, bil (vm ↑c) (cf (↑s i)) (cf (↑s i)))
 refine ((((Ju fun i => Ju (pair F i)).mul (1/2)).sub (Ju fun c => (Ju (v c)).mul (Z c))).add ((psiN F).mul nr)).to (fun x => ?_) ?_
 --> x : Cf
 --> ⊢ 1 / 2 * ∑ i, ∑ i_1, psi x ^ 2 * ‖x i - x i_1‖⁻¹ - ∑ i, Z ↑i * ∑ i_1, (∑ s, sn s * (ph (↑s i_1) (x i_1) * rest s i_1 x)) ^ 2 * ‖x i_1 - XX i‖⁻¹ + nr * psi x ^ 2 = Mol.potential x * psi x ^ 2
 · rw [pot,sum_comm (t:=(univ : Finset (Fin 9)))]
   --> ⊢ … = (Ve x / 2 - ∑ y, ∑ x_1, Z ↑y * ‖x x_1 - XX y‖⁻¹ + nr) * psi x ^ 2
   simp only [←psie,Ve,←mul_sum,mul_left_comm (Z _)];/-> ⊢ 1 / 2 * (psi x ^ 2 * ∑ i, ∑ i_1, ‖x i - x i_1‖⁻¹) - psi x ^ 2 * ∑ i, Z ↑i * ∑ i_1, ‖x i_1 - XX i‖⁻¹ + nr * psi x ^ 2 = ((∑ i, ∑ j, ‖x i - x j‖⁻¹) / 2 - ∑ x_1, Z ↑x_1 * ∑ i, ‖x i - XX x_1‖⁻¹ + nr) * psi x ^ 2 -/ ring
 --> ⊢ 1 / 2 * ∑ i, ∑ i_1, ∑ s, jk (↑s i) (↑s i_1) - ∑ i, Z ↑i * ∑ i_1, ∑ s, bil (vm ↑i) (cf (↑s i_1)) (cf (↑s i_1)) + nr * NG = NG * …
 · have : ∑ i,∑ j,∑ s : Gp,jk (s.1 i) (s.1 j)=NG*ee := by
    rw [←jks,←avg];refine sum_congr rfl fun i _ => ?_
    --> i : El;  x✝ : i ∈ univ  ⊢ ∑ j, ∑ s, jk (↑s i) (↑s j) = ∑ s, ∑ j, jk (↑s i) j
    rw [sum_comm];/-> ⊢ ∑ y, ∑ x, jk (↑y i) (↑y x) = ∑ s, ∑ j, jk (↑s i) j -/ exact sum_congr rfl fun s _ => Equiv.sum_comp s.1 _
   rw [this];simp only [trc,mul_left_comm (Z _),←mul_sum,ev,sum_range,vm];/-> ⊢ 1 / 2 * (NG * ee) - NG * 2 * ∑ i, Z ↑i * ∑ a, ∑ b, PP ↑a ↑b * (S ↑a ↑b * B (sv ↑a ↑b) (∑ k, (M ↑a ↑b ↑k - X ↑i ↑k) ^ 2)) + nr * NG = NG * (ee / 2 - 2 * ∑ x, Z ↑x * ∑ i, ∑ i_1, PP ↑i ↑i_1 * (S ↑i ↑i_1 * B (sv ↑i ↑i_1) (∑ i_2, (M ↑i ↑i_1 ↑i_2 - X ↑x ↑i_2) ^ 2)) + nr) -/ ring
def tv (i : El) (k : Fin 3) := ∑ s : Gp,bil (TT · · k) (cf (s.1 i)) (cf (s.1 i))
lemma psiT (F : Facts) (i k) : J volume (fun x => fderiv ℝ psi x (dir i k)^2) (tv i k) := by
 simpa only [psiD,mul_one,tv] using one F (fun i => lc (cf i) (db k)) (fun _ => 1) (fun i j => bil (TT · · k) (cf i) (cf j)) (fun a b => by simpa using Jl1 (TT · · k) (bT F k) (cf a) (cf b)) i
lemma tvs : ∑ i,∑ k,tv i k=NG*2*∑ k : Fin 3,ek k := by
 rw [sum_comm];/-> ⊢ ∑ y, ∑ x, tv x y = NG * 2 * ∑ k, ek ↑k -/ simp only [tv,trc,←mul_sum,ek,sum_range]
theorem main : Facts → Claim (-472.6301) ∧ ¬Claim (-207.6392) := by
 intro F
 --> F : Facts
 have p : 0<NG := Nat.cast_pos.2 Fintype.card_pos
 obtain ⟨a,b⟩ := var F psiC psiP p (psiN F) (psiV F) (psiT F)
 --> a : Claim (-472.6301)
 --> b : quantity ≤ ((∑ i, ∑ k, tv i k) / 2 + NG * (ee / 2 - 2 * ∑ a, Z ↑a * ev ↑a + nr)) / NG
 refine ⟨a,not_le.2 (b.trans_lt ?_)⟩
 --> ⊢ ((∑ i, ∑ k, tv i k) / 2 + NG * (ee / 2 - 2 * ∑ a, Z ↑a * ev ↑a + nr)) / NG < -207.6392
 have f := mul_lt_mul_of_pos_left F.2.2.2.2.2.2.2.2.1 p
 --> f : NG * (∑ k ∈ range 3, ek k - 2 * ∑ a ∈ range 9, Z a * ev a + ee / 2 + nr) < NG * -207.6392
 simp only [sum_range] at f
 --> f : NG * (∑ i, ek ↑i - 2 * ∑ i, Z ↑i * ev ↑i + ee / 2 + nr) < NG * -207.6392
 rw [tvs,div_lt_iff₀ p];/-> ⊢ (NG * 2 * ∑ k, ek ↑k) / 2 + NG * (ee / 2 - 2 * ∑ a, Z ↑a * ev ↑a + nr) < -207.6392 * NG -/ linarith
```
